# Energy of the ion CH₄BOS⁺ (SMILES [BH+]SCO): bounds proved in Lean

## Problem

I want rigorous lower and upper bounds on the ground-state energy of the ion CH₄BOS⁺ (SMILES [BH+]SCO), in hartree. It has 38 electrons, whose total spin is free. The Hamiltonian is the nonrelativistic Coulomb one, with fixed point nuclei, and the energy includes their repulsion. The Lean file below gives their positions in bohr.

## Result

The exact value is between -574.28 and -536.995. The bounds differ by 6.5% of the size of the lower one.

## The claim in Lean 4

```lean
import Mathlib

open MeasureTheory

abbrev Space := EuclideanSpace ℝ (Fin 3)

/-- `N` quantum particles: their masses, their potential energy, and a condition on their wave function. -/
structure Particles (N : ℕ) where
  mass : Fin N → ℝ
  potential : (Fin N → Space) → ℝ
  Allowed : ((Fin N → Space) → ℝ) → Prop

def Particles.IsState {N : ℕ} (S : Particles N) (ψ : (Fin N → Space) → ℝ) : Prop :=
  ContDiff ℝ (⊤ : ℕ∞) ψ ∧ HasCompactSupport ψ ∧ S.Allowed ψ ∧ ∫ x, ψ x ^ 2 = 1

noncomputable def kinetic {N : ℕ} (mass : Fin N → ℝ) (ψ : (Fin N → Space) → ℝ)
    (x : Fin N → Space) : ℝ :=
  ∑ i, ∑ k, fderiv ℝ ψ x (Pi.single i (EuclideanSpace.single k 1)) ^ 2 / (2 * mass i)

noncomputable def Particles.energy {N : ℕ} (S : Particles N) (ψ : (Fin N → Space) → ℝ) : ℝ :=
  ∫ x, (kinetic S.mass ψ x + S.potential x * ψ x ^ 2)

noncomputable def Particles.groundEnergy {N : ℕ} (S : Particles N) : ℝ :=
  sInf (S.energy '' {ψ | S.IsState ψ})

/-- The Pauli principle for electrons, of which the first `up` have spin up and the rest spin down. -/
def Pauli {N : ℕ} (up : ℕ) (ψ : (Fin N → Space) → ℝ) : Prop :=
  ∀ i j : Fin N, i ≠ j → (i.val < up ↔ j.val < up) → ∀ x, ψ (x ∘ Equiv.swap i j) = -ψ x

/-- The Coulomb energy of electrons at `x`, among nuclei given as (charge, position). -/
noncomputable def coulomb {N : ℕ} (nuclei : List (ℝ × Space)) (x : Fin N → Space) : ℝ :=
  ∑ i, ((∑ j ∈ Finset.Iio i, 1 / ‖x i - x j‖) - (nuclei.map fun n => n.1 / ‖x i - n.2‖).sum)

/-- The Coulomb repulsion of the nuclei, with each pair counted once. -/
noncomputable def nuclearRepulsion : List (ℝ × Space) → ℝ
  | [] => 0
  | n :: rest => (rest.map fun m => n.1 * m.1 / ‖n.2 - m.2‖).sum + nuclearRepulsion rest

/-- `N` electrons, `up` of them with spin up, among fixed nuclei. -/
noncomputable def molecule (N up : ℕ) (nuclei : List (ℝ × Space)) : Particles N where
  mass _ := 1
  potential x := coulomb nuclei x + nuclearRepulsion nuclei
  Allowed := Pauli up

/-- The same particles, with a further condition on their wave function. -/
def Particles.restrict {N : ℕ} (S : Particles N) (P : ((Fin N → Space) → ℝ) → Prop) : Particles N :=
  { S with Allowed := fun ψ => S.Allowed ψ ∧ P ψ }

/-- The same particles, with `V` added to their potential energy. -/
def Particles.perturb {N : ℕ} (S : Particles N) (V : (Fin N → Space) → ℝ) : Particles N :=
  { S with potential := fun x => S.potential x + V x }

/-- The energy levels, by the min-max principle. They are counted from 0, with multiplicity. -/
noncomputable def Particles.level {N : ℕ} (S : Particles N) (k : ℕ) : ℝ :=
  sInf {E | ∃ ψ : Fin (k + 1) → (Fin N → Space) → ℝ, ∀ c : Fin (k + 1) → ℝ, ∑ a, c a ^ 2 = 1 →
    S.IsState (∑ a, c a • ψ a) ∧ S.energy (∑ a, c a • ψ a) ≤ E}

noncomputable def mean {N : ℕ} (f ψ : (Fin N → Space) → ℝ) : ℝ :=
  ∫ x, f x * ψ x ^ 2

/-- The value of `A` in the ground state, or its least value if there are several: the lower limit of
`A ψ` as the energy of `ψ` tends to the lowest. -/
noncomputable def Particles.groundValue {N : ℕ} (S : Particles N) (A : ((Fin N → Space) → ℝ) → ℝ) : ℝ :=
  sSup {a | ∃ ε > 0, ∀ ψ, S.IsState ψ → S.energy ψ ≤ S.groundEnergy + ε → a ≤ A ψ}

noncomputable def nuclei : List (ℝ × Space) :=
  [(5, !₂[-0.324, 1.497, -3.443]), (16, !₂[0.364, -0.871, -1.639]), (6, !₂[-0.886, -0.593, 2.178]),
   (8, !₂[0.402, 1.126, 3.344]), (1, !₂[-0.685, 3.054, -4.905]), (1, !₂[-0.585, -2.583, 2.613]),
   (1, !₂[-2.84, -0.049, 1.835]), (1, !₂[2.005, 0.584, 4.072])]

noncomputable def quantity : ℝ :=
  (molecule 38 19 nuclei).groundEnergy

def Claim (bound : ℝ) : Prop :=
  bound ≤ quantity
```

## Numerical facts

These assertions were checked in ball arithmetic. The proof assumes them, as the proposition `Facts` about exact real numbers, with their definitions in the namespace `Numerics`. A body of `...` stands for an array in the certificate.

```python
bits = 64
def nT() -> Nat: ...
def nL() -> Nat: ...
def nU() -> Nat: ...
def nK() -> Nat: ...
def nb() -> Nat: ...
def nc() -> Nat: ...
def nw() -> Nat: ...
def nM() -> Nat: ...
def nN() -> Nat: ...
def nE() -> Nat: ...
def nX() -> Nat: ...
def nh() -> Nat: ...
def lt(i: Nat) -> Nat: ...
def lA(i: Nat) -> Nat: ...
def uA(i: Nat) -> Nat: ...
def cl(i: Nat) -> Nat: ...
def ne(i: Nat) -> Nat: ...
def cu(i: Nat, j: Nat) -> Nat: ...
def ck(i: Nat, j: Nat) -> Nat: ...
def mem(i: Nat, j: Nat) -> Nat: ...
def ed(i: Nat, j: Nat, k: Nat) -> Nat: ...
def rho() -> Real: ...
def kap() -> Real: ...
def th() -> Real: ...
def ga(i: Nat) -> Real: ...
def cw(i: Nat) -> Real: ...
def la(i: Nat) -> Real: ...
def ub(i: Nat) -> Real: ...
def uc(i: Nat) -> Real: ...
def u0(i: Nat) -> Real: ...
def e2(i: Nat) -> Real: ...
def rg(i: Nat) -> Real: ...
def xa(i: Nat) -> Real: ...
def lam(i: Nat) -> Real: ...
def ha(i: Nat) -> Real: ...
def le(i: Nat, j: Nat) -> Real: ...
def eta(i: Nat, j: Nat) -> Real: ...
def MU(i: Nat, j: Nat) -> Real: ...
def bP(i: Nat, j: Nat) -> Real: ...
def nv(i: Nat, j: Nat) -> Real: ...
def dv(i: Nat, j: Nat) -> Real: ...
def Lm(i: Nat, j: Nat) -> Real: ...
def vc(i: Nat, j: Nat) -> Real: ...
def hP(i: Nat, j: Nat) -> Real: ...
def hC(i: Nat, j: Nat) -> Real: ...
def lc(i: Nat, j: Nat, k: Nat) -> Real: ...
def nu(i: Nat, j: Nat, k: Nat) -> Real: ...
def ec(i: Nat, j: Nat, k: Nat) -> Real: ...
@table(8, 3)
def Rn(A: Nat, d: Nat) -> Real:
    return (-0.324 if d == 0 else 1.497 if d == 1 else -3.443) if A == 0 else (0.364 if d == 0 else -0.871 if d == 1 else -1.639) if A == 1 else (-0.886 if d == 0 else -0.593 if d == 1 else 2.178) if A == 2 else (0.402 if d == 0 else 1.126 if d == 1 else 3.344) if A == 3 else (-0.685 if d == 0 else 3.054 if d == 1 else -4.905) if A == 4 else (-0.585 if d == 0 else -2.583 if d == 1 else 2.613) if A == 5 else (-2.84 if d == 0 else -0.049 if d == 1 else 1.835) if A == 6 else (2.005 if d == 0 else 0.584 if d == 1 else 4.072)
@table(8)
def Zn(A: Nat) -> Real:
    return 5 if A == 0 else 16 if A == 1 else 6 if A == 2 else 8 if A == 3 else 1 if A == 4 else 1 if A == 5 else 1 if A == 6 else 1
@table(8, 8)
def dR(A: Nat, B: Nat) -> Real:
    return sum((Rn(A,d)-Rn(B,d))**2 for d in range(3))
EN = sum(Zn(A)*Zn(B)/sqrt(dR(B,A)) for A in range(8) for B in range(A))
def pw(x: Real) -> Real:
    return x*sqrt(x)
def red(a: Real, b: Real) -> Real:
    return a*b/(a+b)
def ov(a: Real, b: Real, d: Real) -> Real:
    return pw(pi/(a+b))*exp(-red(a,b)*d)
def f1(m: Real, d: Real) -> Real:
    return 6*m-4*m**2*d
def f2(m: Real, d: Real) -> Real:
    return m**2*(60-80*m*d+16*(m*d)**2)
def wt(i: Nat, j: Nat) -> Real:
    return 1 if j == i else 2
# Cubes. Number nN() is the big cube that the others tile.
@table(nN()+1, 3)
def lo(i: Nat, d: Nat) -> Real:
    return cu(i,d)/512-64
@table(nN()+1)
def hh(i: Nat) -> Real:
    return cu(i,3)/512
@table(nN()+1, 8)
def cd(i: Nat, A: Nat) -> Real:
    return sum(max(0,max(lo(i,d)-Rn(A,d),Rn(A,d)-lo(i,d)-hh(i)))**2 for d in range(3)) if i < nN() else 3000
@table(3, nN()+1, 8)
def cn(d: Nat, i: Nat, c: Nat) -> Nat:
    return cu(i,d)+c//2**d%2*cu(i,3)
@table(8)
def sg(c: Nat) -> Nat:
    return (c+c//2+c//4)%2*2
@table(3, nN(), 8)
def ce(d: Nat, i: Nat, c: Nat) -> Nat:
    return ed(i,d,c//2**d%2)
assert all(0 < cu(i,3) for i in range(nN()+1)) and cu(nN(),3) == 65536 and all(cu(nN(),d) == 0 for d in range(3))
assert all(sum(((sg(b) if j < nN() else 2-sg(b)) if cn(0,j,b) == cn(0,i,c) and cn(1,j,b) == cn(1,i,c) and cn(2,j,b) == cn(2,i,c) else 1) for j in range(nN()+1) for b in range(8)) == (nN()+1)*8 for i in range(nN()+1) for c in range(8))
assert all(ce(d,i,c) == 0 or sum((sg(b) if ce(d,j,b) == ce(d,i,c) and cn(0,j,b) == cn(0,i,c) and cn(1,j,b) == cn(1,i,c) and cn(2,j,b) == cn(2,i,c) else 1) for j in range(nN()) for b in range(8)) == nN()*8 for i in range(nN()) for c in range(8) for d in range(3))
# A sum of Gaussians below 1/r.
@table(nT())
def ct(t: Nat) -> Real:
    return cw(t)*pw(pi/(ga(t)+ga(t)))
def kr(k: Nat) -> Real:
    return 0 if k == 0 else exp(k/100000-3)
def ker(r: Real) -> Real:
    return sum(ct(t)*exp(-(ga(t)/2)*r**2) for t in range(nT()))
assert all(0 < ga(t) and 0 <= cw(t) for t in range(nT()))
assert all(ker(kr(k))*kr(k+1) <= 1 for k in range(1250000)) and sum(ct(t)/(ga(t)/2) for t in range(nT())) <= kr(1250000)
# Windows, and the one-body potential that they give.
def bm(n: Nat, i: Nat, j: Nat) -> Real:
    return choose(n,i)*choose(i,j)*(-1)**(i+j)
@table(nL(), 7, 4)
def lb(l: Nat, i: Nat, k: Nat) -> Real:
    return sum(bm(6,i,p)*sum(bm(3,k,q)*lc(l,p,q) for q in range(4)) for p in range(7))
def env(l: Nat, y: Real) -> Real:
    return sum(sum(bm(6,i,p)*le(l,p) for p in range(7))*y**i for i in range(7))
assert all(lt(l) < nT() and lA(l) < 8 and 0 <= la(l) and all(le(l,i) <= le(l,i+1) for i in range(6)) and all(0 <= lc(l,i,k) and lc(l,i,k) <= le(l,i) for i in range(7) for k in range(4)) and all(0 < eta(l,m) for m in range(12)) and all(la(l) == 0 or lA(l) == B or nu(l,B,m) == 0 for B in range(8) for m in range(12)) for l in range(nL()))
assert all(sum((env(l,exp(-la(l)*cd(i,lA(l))))**2 if lt(l) == t else 0) for l in range(nL())) <= 1 for i in range(nN()+1) for t in range(nT()))
def wa(l: Nat, p: Nat) -> Real:
    return la(l)*(p//4)
def wg(l: Nat, p: Nat) -> Real:
    return ga(lt(l))*(p%4+1)
def wb(l: Nat, p: Nat) -> Real:
    return lb(l,p//4,p%4)
@table(8, nL(), 28, 12)
def c1(A: Nat, l: Nat, p: Nat, m: Nat) -> Real:
    return cw(lt(l))*wb(l,p)*nu(l,A,m)*pw(pi/(wa(l,p)+eta(l,m)+wg(l,p)))
@table(nL(), 28, 12)
def a1(l: Nat, p: Nat, m: Nat) -> Real:
    return red(wa(l,p)+eta(l,m),wg(l,p))
@table(nL(), 28, 28)
def c2(l: Nat, p: Nat, q: Nat) -> Real:
    return -cw(lt(l))/2*wt(p,q)*wb(l,p)*wb(l,q)*pw(pi/(wa(l,p)+wa(l,q)+(wg(l,p)+wg(l,q))))
@table(nL(), 28, 28)
def a2(l: Nat, p: Nat, q: Nat) -> Real:
    return red(wa(l,p)+wa(l,q),wg(l,p)+wg(l,q))
C0 = sum(cw(lt(l))/2*sum(nu(l,A,m)*nu(l,B,n)*ov(eta(l,m),eta(l,n),dR(A,B)) for A in range(8) for m in range(12) for B in range(8) for n in range(12)) for l in range(nL()))
# Radial inequalities, by Taylor expansion in r^2. Order 6 is the remainder.
@table(nK()+1)
def ss(k: Nat) -> Real:
    return rg(k)**2
@table(nK()+1)
def sh(k: Nat) -> Real:
    return ss(k+1)-ss(k) if k < nK() else 0
@table(nK()+1, 7)
def hf(k: Nat, o: Nat) -> Real:
    return (-sh(k))**o/factorial(o)
def tm(c: Real, a: Real, k: Nat, o: Nat) -> Real:
    return 0 if c == 0 else exp(-a*ss(k))*(c*(a**o*hf(k,o)) if o < 6 else abs(c)*(a**6*hf(k,6)) if k < nK() else 0 if a == 0 else max(c,0))
def uu(A: Nat, u: Nat) -> Real:
    return uc(u) if uA(u) == A else 0
@table(nK()+1, 8, 7)
def GT(k: Nat, A: Nat, o: Nat) -> Real:
    return sum(tm(uu(A,u),ub(u),k,o) for u in range(nU()))+sum(sum(tm(c1(A,l,p,m),a1(l,p,m),k,o) for p in range(28) for m in range(12))+(sum(tm(c2(l,p,q),a2(l,p,q),k,o) for p in range(28) for q in range(p+1)) if lA(l) == A else 0) for l in range(nL()))
def UT(k: Nat, A: Nat, o: Nat) -> Real:
    return sum(tm(-uu(A,u),ub(u),k,o) for u in range(nU()))
def co(k: Nat, A: Nat, o: Nat) -> Real:
    return 0 if k == 0 else Zn(A)/rg(k)*(1 if o == 0 else -(sh(k)/ss(k))/2 if o == 1 else 3/8*(sh(k)/ss(k))**2 if o == 2 else 0)
def iv(k: Nat) -> Real:
    return 1/ss(k+1) if k < nK() else 0
assert 0 < nK() and rg(0) == 0 and 16*rg(1) <= 0.000002 and all(0 < rg(k+1) for k in range(nK())) and all(0 < ub(u) and uA(u) < 8 for u in range(nU())) and all(0 <= e2(A) for A in range(8))
assert all(0 <= u0(A)+(0 if k == 0 else 0.000002*iv(k))+GT(k,A,0)-co(k,A,0)+sum(min(GT(k,A,o+1)-co(k,A,o+1),0) for o in range(5))-GT(k,A,6) for k in range(nK()+1) for A in range(8))
assert all(0 <= MU(A,k)+e2(A)*iv(k)+UT(k,A,0)+sum(min(UT(k,A,o+1),0) for o in range(5))-UT(k,A,6) for k in range(nK()+1) for A in range(8)) and all(MU(A,k+1) <= MU(A,k) for k in range(nK()) for A in range(8))
assert all(ck(i,A) <= nK() and (ck(i,A) == 0 or ss(ck(i,A)) <= cd(i,A)) for i in range(nN()+1) for A in range(8))
@table(nN()+1)
def VV(i: Nat) -> Real:
    return sum(MU(A,ck(i,A)) for A in range(8))+rho()
# Crude lower bound on the one-body operator, by Poincare's inequality on the cubes.
def ba(p: Nat) -> Real:
    return xa(cl(p))
def dB(p: Nat, q: Nat) -> Real:
    return sum((bP(p,d)-bP(q,d))**2 for d in range(3))
def m1(a: Real, x: Real, h: Real) -> Real:
    return sqrt(pi)/2/sqrt(a)*(erf(sqrt(a)*(x+h))-erf(sqrt(a)*x))
def gi(i: Nat, a: Real, p: Nat) -> Real:
    return prod(m1(a,lo(i,d)-bP(p,d),hh(i)) for d in range(3))
@table(nN(), nb())
def BM(i: Nat, p: Nat) -> Real:
    return gi(i,ba(p),p)/hh(i)**3
@table(nN(), nc())
def B2(i: Nat, p: Nat) -> Real:
    return gi(i,ba(p)+ba(p),p)
@table(nc())
def dd(p: Nat) -> Real:
    return sum((B2(i,p)-hh(i)**3*BM(i,p)**2)/nv(i,p) for i in range(nN()))+(ov(ba(p),ba(p),0)-sum(B2(i,p) for i in range(nN())))/nv(nN(),p)
tau = 0.499936-4*sum(e2(A) for A in range(8))-th()
@table(nw(), nb())
def ww(j: Nat, p: Nat) -> Real:
    return ec(j,1,p)/tau
@table(nN(), nw())
def BW(i: Nat, j: Nat) -> Real:
    return sum(ww(j,p)*BM(i,p) for p in range(nb()))
@table(nN(), 2)
def ds(i: Nat, s: Nat) -> Real:
    return (2*real(s)-1)*hh(i)**2
def DD(e: Nat, i: Nat) -> Real:
    return sum((ds(i,s) if ed(i,d,s) == e else 0) for d in range(3) for s in range(2))
@table(nE())
def ME(e: Nat) -> Real:
    return sum((hh(i)**3/2 if ed(i,d,s) == e else 0) for i in range(nN()) for d in range(3) for s in range(2))
@table(nE())
def om(e: Nat) -> Real:
    return 0 if e == 0 else 1/ME(e)
assert 0 < tau and 0 <= th() and nc() <= nb() and nw() <= nM() and all(0 < ba(p) for p in range(nb())) and all(0 < nv(i,p) for i in range(nN()+1) for p in range(nc())) and all(ed(i,d,s) < nE() for i in range(nN()) for d in range(3) for s in range(2))
assert all(VV(i)+sum(nv(i,p) for p in range(nc())) <= th()*(9.7/hh(i)**2) for i in range(nN())) and VV(nN())+sum(nv(nN(),p) for p in range(nc())) <= 0
assert all(all(mem(e,s) < nN() for s in range(ne(e))) and all(DD(e,i) == sum((dv(e,s) if mem(e,s) == i else 0) for s in range(ne(e))) for i in range(nN())) for e in range(nE()))
assert all(ec(j,2,p) == 0 and (p < nc() or ec(j,0,p) == 0) for j in range(nw()) for p in range(nb()))
@table(nE(), nw())
def DB(e: Nat, j: Nat) -> Real:
    return sum(dv(e,s)*BW(mem(e,s),j) for s in range(ne(e)))
@table(nN(), nw())
def YY(i: Nat, j: Nat) -> Real:
    return tau*sum(ds(i,s)*(om(ed(i,d,s))*DB(ed(i,d,s),j)) for d in range(3) for s in range(2))+sum(ec(j,0,p)*(hh(i)**3*BM(i,p)) for p in range(nc()))
@table(nb(), nb())
def TT(p: Nat, q: Nat) -> Real:
    return ov(ba(p),ba(q),dB(p,q))*f1(red(ba(p),ba(q)),dB(p,q))
@table(nb(), nw())
def TW(p: Nat, k: Nat) -> Real:
    return sum(ww(k,q)*TT(p,q) for q in range(nb()))
assert psd(nw(), lambda j, k: (0.99 if j == k else 0)-tau*sum(ww(j,p)*TW(p,k) for p in range(nb()))+tau*sum(om(e)*DB(e,j)*DB(e,k) for e in range(nE()))-sum(dd(p)*ec(j,0,p)*ec(k,0,p) for p in range(nc())))
def KK(i: Nat, k: Nat) -> Real:
    return tau*sum(ds(i,s)*(om(ed(i,d,s))*DD(ed(i,d,s),k)) for d in range(3) for s in range(2))-(VV(i)*hh(i)**3 if i == k else 0)+sum(YY(i,j)*YY(k,j) for j in range(nw()))
assert psd(nN(), lambda i, k: wt(i,k)*KK(i,k) if k < i+1 else 0)
# Sharp lower bound, from the Gram matrix of g, -Laplacian g and U g.
@table(nb(), 8)
def dU(p: Nat, A: Nat) -> Real:
    return sum((bP(p,d)-Rn(A,d))**2 for d in range(3))
def md(a: Real, b: Real, x: Real, y: Real) -> Real:
    return (a*x+b*y)/(a+b)
@table(nb(), nU())
def ku(q: Nat, u: Nat) -> Real:
    return uc(u)*exp(-red(ba(q),ub(u))*dU(q,uA(u)))
@table(nb(), nU(), 3)
def mu(q: Nat, u: Nat, d: Nat) -> Real:
    return md(ba(q),ub(u),bP(q,d),Rn(uA(u),d))
def oo(t: Nat, a: Real, b: Real, d: Real) -> Real:
    return ov(a,b,d) if t == 0 else ov(a,b,d)*f1(red(a,b),d)
@table(2, nb(), nb())
def GU(t: Nat, p: Nat, q: Nat) -> Real:
    return sum(ku(q,u)*oo(t,ba(p),ba(q)+ub(u),sum((bP(p,d)-mu(q,u,d))**2 for d in range(3))) for u in range(nU()))
def t3(x: Nat, y: Nat, u: Nat, v: Nat) -> Real:
    return xa(x)+xa(y)+ub(u)+ub(v)
@table(nX(), nX(), nU(), nU())
def P3(x: Nat, y: Nat, u: Nat, v: Nat) -> Real:
    return wt(u,v)*uc(u)*uc(v)*pw(pi/t3(x,y,u,v))*exp(-(ub(u)*ub(v)*dR(uA(u),uA(v)))/t3(x,y,u,v)) if v < u+1 else 0
@table(nX(), nX(), nU(), nU())
def X3(x: Nat, y: Nat, u: Nat, v: Nat) -> Real:
    return -(xa(x)+xa(y))/t3(x,y,u,v) if v < u+1 else 0
def U2(p: Nat, q: Nat) -> Real:
    @table(nU())
    def w(u: Nat) -> Real:
        return ub(u)*sum((md(ba(p),ba(q),bP(p,d),bP(q,d))-Rn(uA(u),d))**2 for d in range(3))
    return exp(-red(ba(p),ba(q))*dB(p,q))*sum(P3(cl(p),cl(q),u,v)*exp(X3(cl(p),cl(q),u,v)*(w(u)+w(v))) for u in range(nU()) for v in range(u+1))
@table(nb(), nb())
def UU(p: Nat, q: Nat) -> Real:
    return U2(p,q) if q <= p else 0
@table(3, nb(), 3, nb())
def Gr(t: Nat, p: Nat, s: Nat, q: Nat) -> Real:
    return (UU(max(p,q),min(p,q)) if s == 2 else GU(s,q,p)) if t == 2 else GU(t,p,q) if s == 2 else ov(ba(p),ba(q),dB(p,q))*f2(red(ba(p),ba(q)),dB(p,q)) if t+s == 2 else oo(t+s,ba(p),ba(q),dB(p,q))
@table(nM(), 3, nb())
def hv(j: Nat, t: Nat, p: Nat) -> Real:
    return (-rho() if t == 0 else 0.499936 if t == 1 else -1)*vc(j,p)
@table(nM(), 3, nb())
def zc(j: Nat, t: Nat, p: Nat) -> Real:
    return hv(j,t,p)-sum(Lm(j,k)*ec(k,t,p) for k in range(nM()))
@table(nM(), 3, nb())
def Gv(j: Nat, t: Nat, p: Nat) -> Real:
    return sum(vc(j,q)*Gr(t,p,0,q) for q in range(nb()))
@table(nM(), 3, nb())
def Gz(j: Nat, t: Nat, p: Nat) -> Real:
    return sum(zc(j,s,q)*Gr(t,p,s,q) for s in range(3) for q in range(nb()))
@table(nM(), nM())
def Rs(i: Nat, j: Nat) -> Real:
    return (1 if i == j else 0)-sum(ec(i,t,p)*Gv(j,t,p) for t in range(3) for p in range(nb()))
assert 0 < kap()+rho() and all(0 <= lam(j) for j in range(nM()))
assert psd(nM(), lambda j, k: (lam(j) if j == k else 0)+2*Lm(j,k)-sum(hv(j,t,p)*Gv(k,t,p) for t in range(3) for p in range(nb()))-sum(100*Rs(i,j)*Rs(i,k) for i in range(nw()))-1/(kap()+rho())*sum(zc(j,t,p)*Gz(k,t,p) for t in range(3) for p in range(nb())))
@table(nM())
def en(j: Nat) -> Real:
    return 0 if lam(j) == 0 else lam(j)*sum(ec(j,t,p)*sum(ec(j,s,q)*Gr(t,p,s,q) for s in range(3) for q in range(nb())) for t in range(3) for p in range(nb()))
assert -574.28 <= show(EN-C0-38*(kap()+sum(u0(A) for A in range(8)))-2*sum(en(j) for j in range(nM())))
# Upper bound: a Slater determinant.
def dH(p: Nat, q: Nat) -> Real:
    return sum((hP(p,d)-hP(q,d))**2 for d in range(3))
@table(nh(), nh())
def hS(p: Nat, q: Nat) -> Real:
    return ov(ha(p),ha(q),dH(p,q))
@table(19, 19)
def mS(i: Nat, j: Nat) -> Real:
    return sum(hC(i,p)*sum(hC(j,q)*hS(p,q) for q in range(nh())) for p in range(nh()))
@table(19, 19)
def gs(i: Nat, p: Nat) -> Real:
    return (1 if i == p else 0)-sum(sum(gs(j,b)*mS(i,b) for b in range(19))/sum(gs(j,a)*sum(gs(j,b)*mS(a,b) for b in range(19)) for a in range(19))*gs(j,p) for j in range(i))
@table(19)
def gn(j: Nat) -> Real:
    return sum(gs(j,a)*sum(gs(j,b)*mS(a,b) for b in range(19)) for a in range(19))
@table(19, nh())
def oc(i: Nat, p: Nat) -> Real:
    return 1/sqrt(gn(i))*sum(gs(i,a)*hC(a,p) for a in range(19))
@table(nh(), nh())
def Dn(p: Nat, q: Nat) -> Real:
    return sum(oc(i,p)*oc(i,q) for i in range(19))
@table(nh(), nh())
def hw(p: Nat, q: Nat) -> Real:
    return 1/(ha(p)+ha(q))
@table(nh(), nh(), 3)
def hm(p: Nat, q: Nat, d: Nat) -> Real:
    return md(ha(p),ha(q),hP(p,d),hP(q,d))
def phi(c: Real, d: Real) -> Real:
    return 1/sqrt(c)*(2/sqrt(pi))*boys(0,d/c) if d < 0.00000000001 else erf(sqrt(d/c))/sqrt(d)
@table(nh(), nh())
def hW(p: Nat, q: Nat) -> Real:
    return wt(p,q)*hS(p,q)
E1 = sum(Dn(p,q)*hS(p,q)*(f1(red(ha(p),ha(q)),dH(p,q))-2*sum(Zn(A)*phi(hw(p,q),sum((hm(p,q,d)-Rn(A,d))**2 for d in range(3))) for A in range(8))) for p in range(nh()) for q in range(nh()))
@table(nh(), nh())
def ER(p: Nat, r: Nat) -> Real:
    return sum(hW(p,q)*sum(hW(r,s)*phi(hw(p,q)+hw(r,s),sum((hm(p,q,d)-hm(r,s,d))**2 for d in range(3)))*(4*Dn(p,q)*Dn(r,s)-Dn(p,r)*Dn(q,s)-Dn(p,s)*Dn(q,r)) for s in range(r+1)) for q in range(p+1)) if r < p+1 else 0
assert all(0 < ha(p) for p in range(nh())) and all(0 < gn(i) for i in range(19))
assert show(EN+E1+sum(wt(p,r)*ER(p,r) for p in range(nh()) for r in range(p+1))/2) < -536.995
```

The certificate's arrays, by value or by size: nT = 28; nL = 44; nU = 119; nK = 2094; nb = 660; nc = 26; nw = 109; nM = 128; nN = 6588; nE = 16729; nX = 42; nh = 162; lt: 44; lA: 44; uA: 119; cl: 660; ne: 16729; cu: 6589 × 4; ck: 6589 × 8; mem: 16729 × 96; ed: 6588 × 3 × 2; rho = -0.12; kap = 0.325; th = 0.10686506784690601; ga: 28; cw: 28; la: 44; ub: 119; uc: 119; u0: 8; e2 = [0.0008, 0.002, 0.0008, 0.001, 0.0002, 0.0002, 0.0002, 0.0002]; rg: 2095; xa: 42; lam: 128; ha: 162; le: 44 × 7; eta: 44 × 12; MU: 8 × 2095; bP: 660 × 3; nv: 6589 × 26; dv: 16729 × 96; Lm: 128 × 128; vc: 128 × 660; hP: 162 × 3; hC: 19 × 162; lc: 44 × 7 × 4; nu: 44 × 8 × 12; ec: 128 × 3 × 660.

The calls to `show` printed:

```text
[-574.2789750098952351597958 +/- 9.43e-11]
[-536.9973977678200046104173 +/- 2.10e-3]
```

## Proof

Comments that start with `-->` or `/->` are Lean's own output: what is new in the first goal and its hypotheses before the next tactic, apart from very long entries. In them, … is a subterm that hasn't changed since that goal or hypothesis was last shown.

```lean
noncomputable section
open MeasureTheory Finset Numerics Filter Topology
open Real (exp sqrt exp_pos)
set_option maxHeartbeats 1000000
section
section
variable {X ι : Type*} [MeasureSpace X] {f g : X → ℝ} {a b : ℝ}
def HI (f : X → ℝ) (a : ℝ) : Prop := Integrable f ∧ ∫ x, f x = a
lemma hi (h : Integrable f) : HI f (∫ x, f x) := ⟨h, rfl⟩
lemma HI.add (h : HI f a) (k : HI g b) : HI (fun x => f x + g x) (a+b) := ⟨h.1.add k.1, by rw [integral_add h.1 k.1, h.2, k.2]⟩
lemma HI.sub (h : HI f a) (k : HI g b) : HI (fun x => f x - g x) (a-b) := ⟨h.1.sub k.1, by rw [integral_sub h.1 k.1, h.2, k.2]⟩
lemma HI.mul (h : HI f a) (c : ℝ) : HI (fun x => c * f x) (c*a) := ⟨h.1.const_mul c, by rw [integral_const_mul, h.2]⟩
lemma HI.sum (s : Finset ι) {f : ι → X → ℝ} {a : ι → ℝ} (h : ∀ i ∈ s, HI (f i) (a i)) : HI (fun x => ∑ i ∈ s, f i x) (∑ i ∈ s, a i) := …  -- left out, as it's much like another proof
lemma HI.rs {n : ℕ} {f : ℕ → X → ℝ} {a : ℕ → ℝ} (h : ∀ i < n, HI (f i) (a i)) : HI (fun x => ∑ i ∈ range n, f i x) (∑ i ∈ range n, a i) :=
  HI.sum _ fun i k => h i (mem_range.1 k)
lemma HI.to (h : HI f a) (k : ∀ x, g x = f x) (e : b = a) : HI g b := by rwa [funext k, e]
lemma HI.le (h : HI f a) (k : HI g b) (e : ∀ x, f x ≤ g x) : a ≤ b := by rw [← h.2, ← k.2]; exact integral_mono h.1 k.1 e
lemma HI.pos (h : HI f a) (e : ∀ x, 0 ≤ f x) : 0 ≤ a := by rw [← h.2]; exact integral_nonneg e
def L2 (f : X → ℝ) : Prop := MemLp f 2
def ip (f g : X → ℝ) := ∫ x, f x * g x
lemma ipc (f g : X → ℝ) : ip f g = ip g f := by simp [ip, mul_comm]
lemma ip0 (f : X → ℝ) : 0 ≤ ip f f := integral_nonneg fun _ => mul_self_nonneg _
lemma L2.hi (h : L2 f) (k : L2 g) : HI (fun x => f x * g x) (ip f g) := ⟨MemLp.integrable_mul h k, rfl⟩
lemma L2.sq (h : L2 f) : HI (fun x => f x ^ 2) (ip f f) := (h.hi h).to (fun _ => pow_two _) rfl
lemma L2.add (h : L2 f) (k : L2 g) : L2 (fun x => f x + g x) := MemLp.add h k
lemma L2.mul (h : L2 f) (c : ℝ) : L2 (fun x => c * f x) := MemLp.const_mul h c
lemma L2.to (h : L2 f) (k : ∀ x, g x = f x) : L2 g := by rwa [funext k]
lemma L2.sum (s : Finset ι) {f : ι → X → ℝ} (h : ∀ i ∈ s, L2 (f i)) : L2 (fun x => ∑ i ∈ s, f i x) := memLp_finset_sum s h
lemma L2.bd (h : L2 f) (m : Measurable g) (c : ℝ) (k : ∀ x, |g x| ≤ c) : L2 (fun x => g x * f x) :=
  MemLp.of_le_mul (c := c) h (m.aestronglyMeasurable.mul h.1) (ae_of_all _ fun x => by rw [norm_mul]; gcongr; exact k x)
lemma L2.of (m : Measurable f) (h : Integrable fun x => f x ^ 2) : L2 f := (memLp_two_iff_integrable_sq m.aestronglyMeasurable).2 h
def lin (n : ℕ) (c : ℕ → ℝ) (f : ℕ → X → ℝ) (x : X) := ∑ i ∈ range n, c i * f i x
lemma L2.lin {n c} {f : ℕ → X → ℝ} (h : ∀ i < n, L2 (f i)) : L2 (lin n c f) := L2.sum _ fun i k => (h i (mem_range.1 k)).mul _
lemma ipl {n c} {f : ℕ → X → ℝ} (h : ∀ i < n, L2 (f i)) (k : L2 g) : ip (lin n c f) g = ∑ i ∈ range n, c i * ip (f i) g :=
  ((HI.rs fun i l => ((h i l).hi k).mul (c i)).to (by simp [lin, sum_mul, mul_assoc]) rfl).2
lemma ipr {n c} {f : ℕ → X → ℝ} (h : ∀ i < n, L2 (f i)) (k : L2 g) : ip g (lin n c f) = ∑ i ∈ range n, c i * ip g (f i) := by
  simp only [ipc g, ipl h k]
lemma linlin (n m c) (d : ℕ → ℕ → ℝ) (f : ℕ → X → ℝ) : lin n c (fun j => lin m (d j) f) = lin m (fun p => ∑ j ∈ range n, c j * d j p) f := by
  ext x; simp only [lin, mul_sum, sum_mul, mul_assoc]; /-> x : X  ⊢ ∑ i ∈ range n, ∑ i_1 ∈ range m, c i * (d i i_1 * f i_1 x) = ∑ x_1 ∈ range m, ∑ x_2 ∈ range n, c x_2 * (d x_2 x_1 * f x_1 x) -/ exact sum_comm
lemma ipa {u : X → ℝ} (h : L2 f) (k : L2 g) (l : L2 u) (c : ℝ) : ip u (fun x => f x + c * g x) = ip u f + c * ip u g :=
  (((l.hi h).add ((l.hi k).mul c)).to (fun x => by ring) rfl).2
lemma ipq (h : L2 f) (k : L2 g) (c : ℝ) : ip (fun x => f x + c * g x) (fun x => f x + c * g x) = ip f f + 2*c * ip g f + c^2 * ip g g :=
  (((h.sq.add ((k.hi h).mul (2*c))).add (k.sq.mul (c^2))).to (fun x => by ring) rfl).2
lemma fatou {F : ℕ → X → ℝ} {v : ℕ → ℝ} (h : ∀ n, HI (F n) (v n)) (p : ∀ n x, 0 ≤ F n x) (l : ∀ n, v n ≤ a) (t : ∀ x, Tendsto (F · x) atTop (𝓝 (f x))) : ∃ b ≤ a, HI f b := by
  have m := aestronglyMeasurable_of_tendsto_ae _ (fun n => (h n).1.1) (ae_of_all _ t)
  --> m : AEStronglyMeasurable f volume
  have p' : 0 ≤ᵐ[volume] f := ae_of_all _ fun x => ge_of_tendsto' (t x) (p · x)
  have k : ∫⁻ x, ENNReal.ofReal (f x) ≤ ENNReal.ofReal a := by
    rw [lintegral_congr fun x => (ENNReal.tendsto_ofReal (t x)).liminf_eq.symm]
    --> ⊢ ∫⁻ (a : X), liminf (fun a_1 => ENNReal.ofReal (F a_1 a)) atTop ≤ ENNReal.ofReal a
    refine (lintegral_liminf_le' fun n => (h n).1.aemeasurable.ennreal_ofReal).trans (liminf_le_of_frequently_le' (.of_forall fun n => ?_))
    --> n : ℕ  ⊢ ∫⁻ (a : X), ENNReal.ofReal (F n a) ≤ ENNReal.ofReal a
    rw [← ofReal_integral_eq_lintegral_ofReal (h n).1 (ae_of_all _ (p n)), (h n).2]
    --> ⊢ ENNReal.ofReal (v n) ≤ ENNReal.ofReal a
    exact ENNReal.ofReal_le_ofReal (l n)
  have i : Integrable f := ⟨m, (hasFiniteIntegral_iff_ofReal p').2 (k.trans_lt (by simp))⟩
  refine ⟨_, ?_, hi i⟩
  --> ⊢ ∫ (x : X), f x ≤ a
  rwa [← ofReal_integral_eq_lintegral_ofReal i p', ENNReal.ofReal_le_ofReal_iff (((h 0).pos (p 0)).trans (l 0))] at k
end
lemma sc {n : ℕ} {f g : ℕ → ℝ} (h : ∀ i < n, f i = g i) : ∑ i ∈ range n, f i = ∑ i ∈ range n, g i := sum_congr rfl fun i k => h i (mem_range.1 k)
lemma sl {n : ℕ} {f g : ℕ → ℝ} (h : ∀ i < n, f i ≤ g i) : ∑ i ∈ range n, f i ≤ ∑ i ∈ range n, g i := sum_le_sum fun i k => h i (mem_range.1 k)
lemma s0 {n : ℕ} {g : ℕ → ℝ} (h : ∀ i < n, 0 ≤ g i) : 0 ≤ ∑ i ∈ range n, g i := sum_nonneg fun i k => h i (mem_range.1 k)
lemma tri (n : ℕ) (f : ℕ → ℕ → ℝ) (h : ∀ i j, f i j = f j i) : ∑ i ∈ range n, ∑ j ∈ range n, f i j = ∑ i ∈ range n, ∑ j ∈ range (i+1), wt i j * f i j := by
  induction n with
  --> ⊢ ∑ i ∈ range 0, ∑ j ∈ range 0, f i j = ∑ i ∈ range 0, ∑ j ∈ range (i + 1), wt i j * f i j
  | zero => simp
  | succ n ih =>
    --> ih : ∑ i ∈ range n, ∑ j ∈ range n, f i j = ∑ i ∈ range n, ∑ j ∈ range (i + 1), wt i j * f i j
    --> ⊢ ∑ i ∈ range (n + 1), ∑ j ∈ range (n + 1), f i j = ∑ i ∈ range (n + 1), ∑ j ∈ range (i + 1), wt i j * f i j
    conv_rhs => rw [sum_range_succ, ← ih, sum_range_succ, sc (f := fun j => wt n j * f n j) (g := fun j => 2 * f n j) fun j k => by simp [wt, k.ne]]
    --> ⊢ … = ∑ i ∈ range n, ∑ j ∈ range n, f i j + (∑ i ∈ range n, 2 * f n i + wt n n * f n n)
    simp [sum_range_succ, sum_add_distrib, wt, h n, ← mul_sum]; /-> ⊢ ∑ x ∈ range n, ∑ j ∈ range n, f x j + ∑ x ∈ range n, f x n + (∑ x ∈ range n, f x n + f n n) = ∑ x ∈ range n, ∑ j ∈ range n, f x j + (2 * ∑ x ∈ range n, f x n + f n n) -/ ring
lemma scut {n m : ℕ} (h : m ≤ n) (f : ℕ → ℝ) (k : ∀ i < n, ¬ i < m → f i = 0) : ∑ i ∈ range n, f i = ∑ i ∈ range m, f i :=
  (sum_subset (range_mono h) fun i a b => k i (mem_range.1 a) (by simpa using b)).symm
def ee (k : Fin 3) : Space := EuclideanSpace.single k 1
lemma eea (k j) : ee k j = if j = k then 1 else 0 := by simp [ee]
lemma ns (x : Space) : ‖x‖^2 = x 0^2 + x 1^2 + x 2^2 := by simp [EuclideanSpace.norm_sq_eq, Fin.sum_univ_three]
lemma nsk (x : Space) (k) : x k^2 ≤ ‖x‖^2 := by
  rw [← sq_abs]; gcongr; exact PiLp.norm_apply_le x k
lemma dns (x : Space) (k) : HasDerivAt (fun t : ℝ => ‖x + t • ee k‖^2) (2 * x k) 0 := by
  have := (((hasDerivAt_id' (0:ℝ)).smul_const (ee k)).const_add x).norm_sq
  simpa [ee, EuclideanSpace.inner_single_right] using this
lemma dco (x : Space) (k) : HasDerivAt (fun t : ℝ => (x + t • ee k) k) 1 0 := by
  simpa [eea] using (hasDerivAt_id' (0:ℝ)).const_add (x k)
section
variable {E : Type*} [NormedAddCommGroup E] [NormedSpace ℝ E] [FiniteDimensional ℝ E] [MeasureSpace E] [BorelSpace E] [(volume : Measure E).IsAddHaarMeasure] {u w : E → ℝ}
def D (u : E → ℝ) (v x : E) := fderiv ℝ u x v
lemma dl (h : ContDiff ℝ (⊤:ℕ∞) u) (v x) (s : ℝ) : HasDerivAt (fun t : ℝ => u (x + t • v)) (D u v (x + s • v)) s := by
  have := (h.differentiable (by simp) (x + s • v)).hasFDerivAt.comp_hasDerivAt s (((hasDerivAt_id' s).smul_const v).const_add x)
  --> this : HasDerivAt (u ∘ fun x_1 => x + x_1 • v) ((fderiv ℝ u (x + s • v)) (1 • v)) s
  simpa [D, Function.comp_def] using this
lemma dl0 (h : ContDiff ℝ (⊤:ℕ∞) u) (v x) : HasDerivAt (fun t : ℝ => u (x + t • v)) (D u v x) 0 := by simpa using dl h v x 0
lemma Dc (h : ContDiff ℝ (⊤:ℕ∞) u) (v) : Continuous (D u v) := (h.continuous_fderiv (by simp)).clm_apply continuous_const
structure Nice {κ : Type} (e : κ → E) (u : E → ℝ) : Prop where
  s : ContDiff ℝ (⊤:ℕ∞) u
  l : L2 u
  d : ∀ k, L2 (D u (e k))
lemma Nice.cs {κ} {e : κ → E} (h : ContDiff ℝ (⊤:ℕ∞) u) (c : HasCompactSupport u) : Nice e u :=
  ⟨h, h.continuous.memLp_of_hasCompactSupport c, fun k => (Dc h _).memLp_of_hasCompactSupport (c.fderiv_apply ℝ _)⟩
lemma Dadd (h : ContDiff ℝ (⊤:ℕ∞) u) (k : ContDiff ℝ (⊤:ℕ∞) w) (c : ℝ) (v) : D (fun x => u x + c * w x) v = fun x => D u v x + c * D w v x :=
  funext fun x => (dl0 (h.add (contDiff_const.mul k)) v x).unique ((dl0 h v x).add ((dl0 k v x).const_mul c))
lemma Nice.add {κ} {e : κ → E} (h : Nice e u) (k : Nice e w) (c : ℝ) : Nice e fun x => u x + c * w x :=
  ⟨h.s.add (contDiff_const.mul k.s), h.l.add (k.l.mul c), fun i => by rw [Dadd h.s k.s]; /-> ⊢ L2 fun x => D u (e i) x + c * D w (e i) x -/ exact (h.d i).add ((k.d i).mul c)⟩
lemma Dsum {ι} (s : Finset ι) (c : ι → ℝ) {f : ι → E → ℝ} (h : ∀ i ∈ s, ContDiff ℝ (⊤:ℕ∞) (f i)) (v) : D (fun x => ∑ i ∈ s, c i * f i x) v = fun x => ∑ i ∈ s, c i * D (f i) v x :=
  funext fun x => (dl0 (ContDiff.sum fun i k => contDiff_const.mul (h i k)) v x).unique (HasDerivAt.fun_sum fun i k => (dl0 (h i k) v x).const_mul _)
lemma Nice.sum {ι κ} {e : κ → E} (s : Finset ι) (c : ι → ℝ) {f : ι → E → ℝ} (h : ∀ i ∈ s, Nice e (f i)) : Nice e fun x => ∑ i ∈ s, c i * f i x :=
  ⟨ContDiff.sum fun i k => contDiff_const.mul (h i k).s, L2.sum _ fun i k => (h i k).l.mul _, fun j => by
    --> ⊢ L2 (D (fun x => ∑ i ∈ s, c i * f i x) (e j))
    rw [Dsum s c fun i k => (h i k).s]; /-> ⊢ L2 fun x => ∑ i ∈ s, c i * D (f i) (e j) x -/ exact L2.sum _ fun i k => ((h i k).d j).mul _⟩
lemma ibp {a} (v : E) (h : Integrable u) (k : HI w a) (d : ∀ x, HasDerivAt (fun t : ℝ => u (x + t • v)) (w x) 0) : a = 0 := by
  have := integral_bilinear_hasLineDerivAt_right_eq_neg_left_of_integrable (μ := volume) (f := fun _ : E => (1:ℝ)) (f' := fun _ => 0) (g := u) (g' := w) (v := v) (B := ContinuousLinearMap.mul ℝ ℝ) (by simp) (by simpa using k.1) (by simpa using h) (fun x _ => hasDerivAt_const _ _) (fun x _ => d x)
  --> this : ∫ (x : E), ((ContinuousLinearMap.mul ℝ ℝ) 1) (w x) = -∫ (x : E), ((ContinuousLinearMap.mul ℝ ℝ) 0) (u x)
  simpa [k.2] using this
def Kn (e : Fin 3 → E) (u w : E → ℝ) := ∑ k, ip (D u (e k)) (D w (e k))
lemma Nice.kin {e : Fin 3 → E} (h : Nice e u) : HI (fun x => ∑ k, D u (e k) x ^ 2) (Kn e u u) := HI.sum _ fun k _ => (h.d k).sq
lemma hardy {e : Fin 3 → E} (h : Nice e u) (z : E → Space) (zc : Continuous z) (hz : ∀ x k (t : ℝ), z (x + t • e k) = z x + t • ee k) :
    ∃ b ≤ 4 * Kn e u u, HI (fun x => u x^2 / ‖z x‖^2) b := by
  have key (δ : ℝ) (p : 0 < δ) : ∃ b ≤ 4 * Kn e u u, HI (fun x => ‖z x‖^2 / (‖z x‖^2+δ)^2 * u x^2) b := by
    have B (k) := h.l.bd (g := fun x => z x k / (‖z x‖^2+δ)) (by fun_prop) (1+1/δ) fun x => by
      --> k : Fin 3;  x : E  ⊢ |(z x).ofLp k / (‖z x‖ ^ 2 + δ)| ≤ 1 + 1 / δ
      rw [abs_div, abs_of_pos (by positivity : 0 < ‖z x‖^2+δ), div_le_iff₀ (by positivity)]
      --> ⊢ |(z x).ofLp k| ≤ (1 + 1 / δ) * (‖z x‖ ^ 2 + δ)
      have := nsk (z x) k
      --> this : (z x).ofLp k ^ 2 ≤ ‖z x‖ ^ 2
      have : 1/δ*δ = 1 := by field_simp
      have : 0 ≤ 1/δ*‖z x‖^2 := by positivity
      rw [abs_le]; /-> ⊢ -((1 + 1 / δ) * (‖z x‖ ^ 2 + δ)) ≤ (z x).ofLp k ∧ (z x).ofLp k ≤ (1 + 1 / δ) * (‖z x‖ ^ 2 + δ) -/ constructor <;> nlinarith [sq_nonneg (z x k - 1), sq_nonneg (z x k + 1)]
    --> B : ∀ (k : Fin 3), L2 fun x => (z x).ofLp k / (‖z x‖ ^ 2 + δ) * u x
    have C := h.l.bd (g := fun x => 1 / (‖z x‖^2+δ)) (by fun_prop) (1/δ) fun x => by
      --> x : E  ⊢ |1 / (‖z x‖ ^ 2 + δ)| ≤ 1 / δ
      rw [abs_of_pos (by positivity)]; gcongr; /-> ⊢ δ ≤ ‖z x‖ ^ 2 + δ -/ simp
    --> C : L2 fun x => 1 / (‖z x‖ ^ 2 + δ) * u x
    have I (k) := (((C.hi h.l).sub ((B k).sq.mul 2)).add (((B k).hi (h.d k)).mul 2))
    --> I : ∀ (k : Fin 3), HI (fun x => 1 / (‖z x‖ ^ 2 + δ) * u x * u x - 2 * ((z x).ofLp k / (‖z x‖ ^ 2 + δ) * u x) ^ 2 + 2 * ((z x).ofLp k / (‖z x‖ ^ 2 + δ) * u x * D u (e k) x)) ((ip (fun x => 1 / (‖z x‖ ^ 2 + δ) * u x) u - 2 * ip (fun x => (z x).ofLp k / (‖z x‖ ^ 2 + δ) * u x) fun x => (z x).ofLp k / (‖z x‖ ^ 2 + δ) * u x) + 2 * ip (fun x => (z x).ofLp k / (‖z x‖ ^ 2 + δ) * u x) (D u (e k)))
    have Z (k) := ibp (e k) ((B k).hi h.l).1 (I k) fun x => by
      --> k : Fin 3;  x : E
      --> ⊢ HasDerivAt (fun t => (z (x + t • e k)).ofLp k / (‖z (x + t • e k)‖ ^ 2 + δ) * u (x + t • e k) * u (x + t • e k)) (1 / (‖z x‖ ^ 2 + δ) * u x * u x - 2 * ((z x).ofLp k / (‖z x‖ ^ 2 + δ) * u x) ^ 2 + 2 * ((z x).ofLp k / (‖z x‖ ^ 2 + δ) * u x * D u (e k) x)) 0
      simp only [hz]
      --> ⊢ HasDerivAt (fun t => (z x + t • ee k).ofLp k / (‖z x + t • ee k‖ ^ 2 + δ) * u (x + t • e k) * u (x + t • e k)) … 0
      refine ((((dco (z x) k).fun_div ((dns (z x) k).add_const δ) (by positivity)).fun_mul (dl0 h.s (e k) x)).fun_mul (dl0 h.s (e k) x)).congr_deriv ?_
      --> ⊢ ((1 * (‖z x + 0 • ee k‖ ^ 2 + δ) - (z x + 0 • ee k).ofLp k * (2 * (z x).ofLp k)) / (‖z x + 0 • ee k‖ ^ 2 + δ) ^ 2 * u (x + 0 • e k) + (z x + 0 • ee k).ofLp k / (‖z x + 0 • ee k‖ ^ 2 + δ) * D u (e k) x) * u (x + 0 • e k) + (z x + 0 • ee k).ofLp k / (‖z x + 0 • ee k‖ ^ 2 + δ) * u (x + 0 • e k) * D u (e k) x = … + …
      simp only [zero_smul, add_zero]; field_simp; /-> ⊢ u x * ((‖z x‖ ^ 2 + δ - (z x).ofLp k ^ 2 * 2) * u x + (‖z x‖ ^ 2 + δ) * (z x).ofLp k * D u (e k) x + (‖z x‖ ^ 2 + δ) * (z x).ofLp k * D u (e k) x) = u x * ((‖z x‖ ^ 2 + δ - (z x).ofLp k ^ 2 * 2) * u x + (‖z x‖ ^ 2 + δ) * (z x).ofLp k * 2 * D u (e k) x) -/ ring
    --> Z : ∀ (k : Fin 3), (ip (fun x => 1 / (‖z x‖ ^ 2 + δ) * u x) u - 2 * ip (fun x => (z x).ofLp k / (‖z x‖ ^ 2 + δ) * u x) fun x => (z x).ofLp k / (‖z x‖ ^ 2 + δ) * u x) + 2 * ip (fun x => (z x).ofLp k / (‖z x‖ ^ 2 + δ) * u x) (D u (e k)) = 0
    have S := HI.sum univ fun k _ => (B k).sq
    --> S : HI (fun x => ∑ i, ((z x).ofLp i / (‖z x‖ ^ 2 + δ) * u x) ^ 2) (∑ i, ip (fun x => (z x).ofLp i / (‖z x‖ ^ 2 + δ) * u x) fun x => (z x).ofLp i / (‖z x‖ ^ 2 + δ) * u x)
    refine ⟨_, ?_, S.to (fun x => ?_) rfl⟩
    --> ⊢ (∑ i, ip (fun x => (z x).ofLp i / (‖z x‖ ^ 2 + δ) * u x) fun x => (z x).ofLp i / (‖z x‖ ^ 2 + δ) * u x) ≤ 4 * Kn e u u
    · have := (HI.sum univ fun k _ => (I k).to (fun _ => rfl) (Z k).symm)
      --> this : HI (fun x => ∑ i, (1 / (‖z x‖ ^ 2 + δ) * u x * u x - 2 * ((z x).ofLp i / (‖z x‖ ^ 2 + δ) * u x) ^ 2 + 2 * ((z x).ofLp i / (‖z x‖ ^ 2 + δ) * u x * D u (e i) x))) (∑ i, 0)
      have := (((this.mul 2).add (h.kin.mul 4)).sub S).pos fun x => by
        --> x : E
        --> ⊢ 0 ≤ 2 * ∑ i, (1 / (‖z x‖ ^ 2 + δ) * u x * u x - 2 * ((z x).ofLp i / (‖z x‖ ^ 2 + δ) * u x) ^ 2 + 2 * (… * D u (e i) x)) + 4 * ∑ k, D u (e k) x ^ 2 - ∑ i, ((z x).ofLp i / (‖z x‖ ^ 2 + δ) * u x) ^ 2
        have p : 0 ≤ 6*δ*(u x/(‖z x‖^2+δ))^2 + ∑ k, (2*D u (e k) x + z x k/(‖z x‖^2+δ)*u x)^2 := by positivity
        refine p.trans_eq ?_
        --> ⊢ 6 * δ * (u x / (‖z x‖ ^ 2 + δ)) ^ 2 + ∑ k, (2 * D u (e k) x + (z x).ofLp k / (‖z x‖ ^ 2 + δ) * u x) ^ 2 = …
        simp only [Fin.sum_univ_three]; field_simp; rw [ns]; ring
      --> this : 0 ≤ 2 * ∑ i, 0 + 4 * Kn e u u - ∑ i, ip (fun x => …) fun x => (z x).ofLp i / (‖z x‖ ^ 2 + δ) * u x
      simpa using this
    --> x : E  ⊢ ‖z x‖ ^ 2 / (‖z x‖ ^ 2 + δ) ^ 2 * u x ^ 2 = ∑ i, ((z x).ofLp i / (‖z x‖ ^ 2 + δ) * u x) ^ 2
    · simp only [Fin.sum_univ_three]; field_simp; rw [ns]; /-> ⊢ ((z x).ofLp 0 ^ 2 + (z x).ofLp 1 ^ 2 + (z x).ofLp 2 ^ 2) * u x ^ 2 = u x ^ 2 * ((z x).ofLp 0 ^ 2 + (z x).ofLp 1 ^ 2 + (z x).ofLp 2 ^ 2) -/ ring
  choose v l k using fun n : ℕ => key (1/(n+1)) (by positivity)
  --> v : ℕ → ℝ;  l : ∀ (n : ℕ), v n ≤ 4 * Kn e u u
  --> k : ∀ (n : ℕ), HI (fun x => ‖z x‖ ^ 2 / (‖z x‖ ^ 2 + 1 / (↑n + 1)) ^ 2 * u x ^ 2) (v n)
  refine fatou k (fun _ _ => by positivity) l fun x => ?_
  --> x : E
  --> ⊢ Tendsto (fun x_1 => ‖z x‖ ^ 2 / (‖z x‖ ^ 2 + 1 / (↑x_1 + 1)) ^ 2 * u x ^ 2) atTop (𝓝 (u x ^ 2 / ‖z x‖ ^ 2))
  by_cases q : ‖z x‖ = 0
  --> q : ‖z x‖ = 0
  · simp [q]
  --> q : ¬‖z x‖ = 0
  have := ((tendsto_const_nhds (x := ‖z x‖^2)).div (((tendsto_one_div_add_atTop_nhds_zero_nat (𝕜 := ℝ)).const_add (‖z x‖^2)).pow 2) (by simp [q])).mul_const (u x^2)
  --> this : Tendsto (fun x_1 => ((fun x_2 => ‖z x‖ ^ 2) / fun x_2 => (‖z x‖ ^ 2 + 1 / (↑x_2 + 1)) ^ 2) x_1 * u x ^ 2) atTop (𝓝 (‖z x‖ ^ 2 / (‖z x‖ ^ 2 + 0) ^ 2 * u x ^ 2))
  rwa [show ‖z x‖^2 / (‖z x‖^2+0)^2 * u x^2 = u x^2/‖z x‖^2 by rw [add_zero]; field_simp] at this
end

end
section
def pt (f : ℕ → ℝ) : Space := WithLp.toLp 2 fun d => f d
lemma ptd (f g) : ‖pt f - pt g‖^2 = ∑ d ∈ range 3, (f d - g d)^2 := by simp [ns, pt, sum_range_succ]
def G (a : ℝ) (P x : Space) := exp (-a * ‖x-P‖^2)
def LG (a : ℝ) (P x : Space) := f1 a (‖x-P‖^2) * G a P x
def mid (a b : ℝ) (P Q : Space) : Space := WithLp.toLp 2 fun d => md a b (P d) (Q d)
def RR (A : ℕ) := pt (Rn A)
lemma Gs (a P) : ContDiff ℝ (⊤:ℕ∞) (G a P) := (contDiff_const.mul ((contDiff_id.sub contDiff_const).norm_sq ℝ)).exp
@[fun_prop] lemma Gc (a P) : Continuous (G a P) := (Gs a P).continuous
lemma Gp (a P x) : 0 < G a P x := exp_pos _
lemma G1 {a} (h : 0 ≤ a) (P x) : G a P x ≤ 1 := Real.exp_le_one_iff.2 (by nlinarith [sq_nonneg ‖x-P‖])
lemma Gadd (a b P x) : G (a+b) P x = G a P x * G b P x := by simp only [G, ← Real.exp_add]; congr 1; ring
lemma Gmul {a b} (h : 0 < a+b) (P Q x) : G a P x * G b Q x = exp (-red a b * ‖P-Q‖^2) * G (a+b) (mid a b P Q) x := by
  simp only [G, ← Real.exp_add]; congr 1; simp [ns, mid, md, red]; field_simp; ring
lemma Gprod (a P x) : G a P x = ∏ d, exp (-a * (x d - P d)^2) := by
  simp only [G, ← Real.exp_sum]; congr 1; simp [ns, Fin.sum_univ_three]; ring
lemma hpi {ι X : Type} [Fintype ι] [MeasureSpace X] [SigmaFinite (volume : Measure X)] {f : ι → X → ℝ} {a : ι → ℝ} (h : ∀ d, HI (f d) (a d)) : HI (fun x : ι → X => ∏ d, f d (x d)) (∏ d, a d) :=
  ⟨Integrable.fintype_prod fun d => (h d).1, by rw [integral_fintype_prod_volume_eq_prod]; /-> ⊢ ∏ i, ∫ (x : X), f i x = ∏ d, a d -/ simp [fun d => (h d).2]⟩
lemma hprod {f : Fin 3 → ℝ → ℝ} {a : Fin 3 → ℝ} (h : ∀ d, HI (f d) (a d)) : HI (fun x : Space => ∏ d, f d (x d)) (∏ d, a d) := by
  have m := EuclideanSpace.volume_preserving_symm_measurableEquiv_toLp (Fin 3)
  exact ⟨m.integrable_comp_of_integrable (hpi h).1, (m.integral_comp' (fun x => ∏ d, f d (x d))).trans (hpi h).2⟩
lemma mom {p : ℝ} (h : 0 < p) (a b c d e M : ℝ) : HI (fun x => (a+b*(x-M)+c*(x-M)^2+d*(x-M)^3+e*(x-M)^4) * exp (-p*(x-M)^2)) ((a+c/(2*p)+3*e/(4*p^2)) * √(Real.pi/p)) := by
  have I (n : ℕ) : Integrable fun x : ℝ => x^n * exp (-p*x^2) := by
    simpa using integrable_rpow_mul_exp_neg_mul_sq h (s := n) (by linarith [n.cast_nonneg (α := ℝ)])
  have Z (n : ℕ) : HI (fun x : ℝ => n * (x^(n-1) * exp (-p*x^2)) - 2*p*(x^(n+1) * exp (-p*x^2))) 0 := by
    have := ((I (n-1)).const_mul n).sub ((I (n+1)).const_mul (2*p))
    --> this : Integrable ((fun x => ↑n * (x ^ (n - 1) * exp (-p * x ^ 2))) - fun x => 2 * p * (x ^ (n + 1) * exp (-p * x ^ 2))) volume
    exact ⟨this, integral_eq_zero_of_hasDerivAt_of_integrable (fun x => ((hasDerivAt_pow n x).fun_mul ((hasDerivAt_pow 2 x).const_mul (-p)).exp).congr_deriv (by simp; ring)) this (I n)⟩
  have O : HI _ _ := ⟨integrable_exp_neg_mul_sq h, integral_gaussian p⟩
  --> O : HI (fun x => exp (-p * x ^ 2)) √(Real.pi / p)
  have K := ((((O.mul (a+c/(2*p)+3*e/(4*p^2))).sub ((Z 0).mul ((b+d/p)/(2*p)))).sub ((Z 1).mul (c/(2*p)+3*e/(4*p^2)))).sub ((Z 2).mul (d/(2*p)))).sub ((Z 3).mul (e/(2*p)))
  refine HI.to ⟨K.1.comp_sub_right M, (integral_sub_right_eq_self _ M).trans K.2⟩ (fun x => ?_) (by ring)
  --> x : ℝ  ⊢ (long)
  generalize exp (-p*(x-M)^2) = y
  --> y : ℝ
  --> ⊢ … * y = … * y - (b + d / p) / (2 * p) * (↑0 * ((x - M) ^ (0 - 1) * y) - 2 * p * ((x - M) ^ (0 + 1) * y)) - (c / (2 * p) + 3 * e / (4 * p ^ 2)) * (↑1 * ((x - M) ^ (1 - 1) * y) - 2 * p * ((x - M) ^ (1 + 1) * y)) - d / (2 * p) * (↑2 * ((x - M) ^ (2 - 1) * y) - 2 * p * ((x - M) ^ (2 + 1) * y)) - e / (2 * p) * (↑3 * ((x - M) ^ (3 - 1) * y) - 2 * p * ((x - M) ^ (3 + 1) * y))
  generalize x-M = z
  --> z : ℝ
  --> ⊢ (a + b * z + c * z ^ 2 + d * z ^ 3 + e * z ^ 4) * y = … - (b + d / p) / (2 * p) * (↑0 * (z ^ (0 - 1) * y) - 2 * p * (z ^ (0 + 1) * y)) - (c / (2 * p) + 3 * e / (4 * p ^ 2)) * (↑1 * (z ^ (1 - 1) * y) - 2 * p * (z ^ (1 + 1) * y)) - d / (2 * p) * (↑2 * (z ^ (2 - 1) * y) - 2 * p * (z ^ (2 + 1) * y)) - e / (2 * p) * (↑3 * (z ^ (3 - 1) * y) - 2 * p * (z ^ (3 + 1) * y))
  norm_num; field_simp; /-> ⊢ (a + b * z + z ^ 2 * c + z ^ 3 * d + z ^ 4 * e) * y * 2 * p ^ 2 * 4 = y * (p * (a * 2 * p + c) * 4 + e * 2 * 3 + z * 2 * p * 4 * (b * p + d) - (c * p * 4 + e * 2 * 3) * (1 - z ^ 2 * 2 * p) - z * d * 2 * p * 4 * (1 - z ^ 2 * p) - z ^ 2 * e * p * 4 * (3 - z ^ 2 * 2 * p)) -/ ring
lemma pw3 {x : ℝ} (h : 0 ≤ x) : pw x = √x^3 := by rw [pow_succ, Real.sq_sqrt h]; rfl
lemma hG {p} (h : 0 < p) (M) : HI (G p M) (pw (Real.pi/p)) :=
  (hprod fun d => mom h 1 0 0 0 0 (M d)).to (by simp [Gprod]) (by rw [pw3 (by positivity)]; simp)
lemma hG2 {p} (h : 0 < p) (M A B : Space) (a b c e : ℝ) (k l : Fin 3) : HI (fun x => (a+b*(x k-A k)^2) * (c+e*(x l-B l)^2) * G p M x)
    (((a+b*((M k-A k)^2+1/(2*p))) * (c+e*((M l-B l)^2+1/(2*p))) + if k = l then b*e*(1/(2*p^2)+2*(M k-A k)*(M k-B k)/p) else 0) * pw (Real.pi/p)) := by
  have K (M A B a b c e : ℝ) : HI (fun x => (a+b*(x-A)^2) * (c+e*(x-B)^2) * exp (-p*(x-M)^2)) (((a+b*((M-A)^2+1/(2*p))) * (c+e*((M-B)^2+1/(2*p))) + b*e*(1/(2*p^2)+2*(M-A)*(M-B)/p)) * √(Real.pi/p)) :=
    (mom h ((a+b*(M-A)^2)*(c+e*(M-B)^2)) (2*b*(M-A)*(c+e*(M-B)^2)+2*e*(M-B)*(a+b*(M-A)^2)) (b*(c+e*(M-B)^2)+e*(a+b*(M-A)^2)+4*b*e*(M-A)*(M-B)) (2*b*e*(2*M-A-B)) (b*e) M).to (fun x => by congr 1; ring) (by congr 1; /-> M A B : ℝ  ⊢ (a + b * ((M - A) ^ 2 + 1 / (2 * p))) * (c + e * ((M - B) ^ 2 + 1 / (2 * p))) + b * e * (1 / (2 * p ^ 2) + 2 * (M - A) * (M - B) / p) = (a + b * (M - A) ^ 2) * (c + e * (M - B) ^ 2) + (b * (c + e * (M - B) ^ 2) + e * (a + b * (M - A) ^ 2) + 4 * b * e * (M - A) * (M - B)) / (2 * p) + 3 * (b * e) / (4 * p ^ 2) -/ ring)
  refine (hprod fun d => K (M d) (A d) (B d) (if k = d then a else 1) (if k = d then b else 0) (if l = d then c else 1) (if l = d then e else 0)).to (fun x => ?_) ?_
  --> x : Space
  --> ⊢ … = ∏ d, ((if k = d then a else 1) + (if k = d then b else 0) * (x.ofLp d - A.ofLp d) ^ 2) * ((if l = d then c else 1) + (if l = d then e else 0) * (x.ofLp d - B.ofLp d) ^ 2) * exp (-p * (x.ofLp d - M.ofLp d) ^ 2)
  · rw [prod_mul_distrib, prod_mul_distrib, ← Gprod]; congr 2
    --> ⊢ a + b * (x.ofLp k - A.ofLp k) ^ 2 = ∏ x_1, ((if k = x_1 then a else 1) + (if k = x_1 then b else 0) * (x.ofLp x_1 - A.ofLp x_1) ^ 2)
    · fin_cases k <;> simp [Fin.prod_univ_three]
    --> ⊢ c + e * (x.ofLp l - B.ofLp l) ^ 2 = ∏ x_1, ((if l = x_1 then c else 1) + (if l = x_1 then e else 0) * (x.ofLp x_1 - B.ofLp x_1) ^ 2)
    · fin_cases l <;> simp [Fin.prod_univ_three]
  --> ⊢ … * pw (Real.pi / p) = ∏ d, (((if k = d then a else 1) + (if k = d then b else 0) * ((M.ofLp d - A.ofLp d) ^ 2 + 1 / (2 * p))) * ((if l = d then c else 1) + (if l = d then e else 0) * ((M.ofLp d - B.ofLp d) ^ 2 + 1 / (2 * p))) + ((if k = d then b else 0) * if l = d then e else 0) * (1 / (2 * p ^ 2) + 2 * (M.ofLp d - A.ofLp d) * (M.ofLp d - B.ofLp d) / p)) * √(Real.pi / p)
  · rw [prod_mul_distrib, pw3 (by positivity)]; congr 1
    --> ⊢ … = ∏ x, (((if k = x then a else 1) + (if k = x then b else 0) * ((M.ofLp x - A.ofLp x) ^ 2 + 1 / (2 * p))) * ((if l = x then c else 1) + (if l = x then e else 0) * ((M.ofLp x - B.ofLp x) ^ 2 + 1 / (2 * p))) + ((if k = x then b else 0) * if l = x then e else 0) * (1 / (2 * p ^ 2) + 2 * (M.ofLp x - A.ofLp x) * (M.ofLp x - B.ofLp x) / p))
    · fin_cases k <;> fin_cases l <;> simp [Fin.prod_univ_three] <;> ring
    --> ⊢ √(Real.pi / p) ^ 3 = ∏ x, √(Real.pi / p)
    · simp
lemma hGG {a b} (h : 0 < a+b) (P Q) : HI (fun x => G a P x * G b Q x) (ov a b (‖P-Q‖^2)) :=
  ((hG h _).mul _).to (Gmul h P Q) (mul_comm _ _)
lemma hLG {a b} (h : 0 < a+b) (P Q) : HI (fun x => LG a P x * G b Q x) (ov a b (‖P-Q‖^2) * f1 (red a b) (‖P-Q‖^2)) := by
  refine ((HI.sum univ fun k _ => hG2 h (mid a b P Q) P Q (2*a) (-4*a^2) 1 0 k k).mul (exp (-red a b * ‖P-Q‖^2))).to (fun x => ?_) ?_
  --> x : Space
  --> ⊢ LG a P x * G b Q x = exp (-red a b * ‖P - Q‖ ^ 2) * ∑ i, (2 * a + -4 * a ^ 2 * (x.ofLp i - P.ofLp i) ^ 2) * (1 + 0 * (x.ofLp i - Q.ofLp i) ^ 2) * G (a + b) (mid a b P Q) x
  · rw [LG, mul_assoc, Gmul h]; generalize exp _ = y; simp [f1, ns, Fin.sum_univ_three]; /-> y : ℝ  ⊢ (6 * a - 4 * a ^ 2 * ((x.ofLp 0 - P.ofLp 0) ^ 2 + (x.ofLp 1 - P.ofLp 1) ^ 2 + (x.ofLp 2 - P.ofLp 2) ^ 2)) * (y * G (a + b) (mid a b P Q) x) = y * ((2 * a + -(4 * a ^ 2 * (x.ofLp 0 - P.ofLp 0) ^ 2)) * G (a + b) (mid a b P Q) x + (2 * a + -(4 * a ^ 2 * (x.ofLp 1 - P.ofLp 1) ^ 2)) * G (a + b) (mid a b P Q) x + (2 * a + -(4 * a ^ 2 * (x.ofLp 2 - P.ofLp 2) ^ 2)) * G (a + b) (mid a b P Q) x) -/ ring
  --> ⊢ ov a b (‖P - Q‖ ^ 2) * f1 (red a b) (‖P - Q‖ ^ 2) = exp (-red a b * ‖P - Q‖ ^ 2) * ∑ i, ((2 * a + -4 * a ^ 2 * (((mid a b P Q).ofLp i - P.ofLp i) ^ 2 + 1 / (2 * (a + b)))) * (1 + 0 * (((mid a b P Q).ofLp i - Q.ofLp i) ^ 2 + 1 / (2 * (a + b)))) + if i = i then -4 * a ^ 2 * 0 * (1 / (2 * (a + b) ^ 2) + 2 * ((mid a b P Q).ofLp i - P.ofLp i) * ((mid a b P Q).ofLp i - Q.ofLp i) / (a + b)) else 0) * pw (Real.pi / (a + b))
  · rw [ov]; generalize exp _ = y; simp [f1, ns, Fin.sum_univ_three, mid, md, red]; field_simp; /-> y : ℝ  ⊢ (long) -/ ring
lemma hLL {a b} (h : 0 < a+b) (P Q) : HI (fun x => LG a P x * LG b Q x) (ov a b (‖P-Q‖^2) * f2 (red a b) (‖P-Q‖^2)) := by
  refine ((HI.sum univ fun k _ => HI.sum univ fun l _ => hG2 h (mid a b P Q) P Q (2*a) (-4*a^2) (2*b) (-4*b^2) k l).mul (exp (-red a b * ‖P-Q‖^2))).to (fun x => ?_) ?_
  --> x : Space
  --> ⊢ LG a P x * LG b Q x = exp (-red a b * ‖P - Q‖ ^ 2) * ∑ i, ∑ i_1, (2 * a + -4 * a ^ 2 * (x.ofLp i - P.ofLp i) ^ 2) * (2 * b + -4 * b ^ 2 * (x.ofLp i_1 - Q.ofLp i_1) ^ 2) * G (a + b) (mid a b P Q) x
  · rw [LG, LG, mul_mul_mul_comm, Gmul h]; generalize exp _ = y; simp [f1, ns, Fin.sum_univ_three]; ring
  · have A (k) : mid a b P Q k - P k = -b/(a+b)*(P-Q) k := by simp [mid, md]; field_simp; /-> ⊢ a * P.ofLp k + b * Q.ofLp k - P.ofLp k * (a + b) = -(b * (P.ofLp k - Q.ofLp k)) -/ ring
    have B (k) : mid a b P Q k - Q k = a/(a+b)*(P-Q) k := by simp [mid, md]; field_simp; /-> ⊢ a * P.ofLp k + b * Q.ofLp k - Q.ofLp k * (a + b) = a * (P.ofLp k - Q.ofLp k) -/ ring
    rw [ov]; generalize exp _ = y; simp only [A, B]; generalize P-Q = z
    --> y : ℝ;  z : Space
    --> ⊢ pw (Real.pi / (a + b)) * y * f2 (red a b) (‖z‖ ^ 2) = y * ∑ x, ∑ x_1, ((2 * a + -4 * a ^ 2 * ((-b / (a + b) * z.ofLp x) ^ 2 + 1 / (2 * (a + b)))) * (2 * b + -4 * b ^ 2 * ((a / (a + b) * z.ofLp x_1) ^ 2 + 1 / (2 * (a + b)))) + if x = x_1 then -4 * a ^ 2 * (-4 * b ^ 2) * (1 / (2 * (a + b) ^ 2) + 2 * (-b / (a + b) * z.ofLp x) * (a / (a + b) * z.ofLp x) / (a + b)) else 0) * pw (Real.pi / (a + b))
    simp [f2, ns, Fin.sum_univ_three, red]; field_simp; ring
lemma dG (a P x k) : HasDerivAt (fun t : ℝ => G a P (x + t • ee k)) (-2*a*(x k-P k)*G a P x) 0 := by
  simp only [G, add_sub_right_comm x]
  --> ⊢ HasDerivAt (fun t => exp (-a * ‖x - P + t • ee k‖ ^ 2)) (-2 * a * (x.ofLp k - P.ofLp k) * exp (-a * ‖x - P‖ ^ 2)) 0
  exact ((dns (x-P) k).const_mul (-a)).exp.congr_deriv (by simp; /-> ⊢ exp (-(a * ‖x - P‖ ^ 2)) * (a * (2 * (x.ofLp k - P.ofLp k))) = 2 * a * (x.ofLp k - P.ofLp k) * exp (-(a * ‖x - P‖ ^ 2)) -/ ring)
lemma DG (a P k x) : D (G a P) (ee k) x = -2*a*(x k-P k)*G a P x := (dl0 (Gs a P) _ x).unique (dG a P x k)
lemma lGq {a} (h : 0 < a) (P : Space) (b c k) : L2 fun x => (b+c*(x k-P k)^2) * G a P x :=
  .of (by fun_prop) ((hG2 (add_pos h h) P P P b c b c k k).to (fun x => by rw [Gadd]; ring) rfl).1
lemma nG {a} (h : 0 < a) (P) : Nice ee (G a P) := ⟨Gs a P, (lGq h P 1 0 0).to (by simp), fun k =>
  .of (Dc (Gs a P) _).measurable ((hG2 (add_pos h h) P P P 0 (4*a^2) 1 0 k k).to (fun x => by rw [Gadd, DG]; ring) rfl).1⟩
structure Lap (w l : Space → ℝ) : Prop where
  n : Nice ee w
  m : L2 l
  e : ∀ r, Nice ee r → Kn ee w r = ip l r
lemma lapG {a} (h : 0 < a) (P) : Lap (G a P) (LG a P) := by
  have l := lGq h P (2*a) (-4*a^2)
  --> l : ∀ (k : Fin 3), L2 fun x => (2 * a + -4 * a ^ 2 * (x.ofLp k - P.ofLp k) ^ 2) * G a P x
  have e (x) : LG a P x = ∑ k, (2*a+(-4*a^2)*(x k-P k)^2) * G a P x := by simp [LG, f1, ns, Fin.sum_univ_three]; /-> ⊢ (6 * a - 4 * a ^ 2 * ((x.ofLp 0 - P.ofLp 0) ^ 2 + (x.ofLp 1 - P.ofLp 1) ^ 2 + (x.ofLp 2 - P.ofLp 2) ^ 2)) * G a P x = (2 * a + -(4 * a ^ 2 * (x.ofLp 0 - P.ofLp 0) ^ 2)) * G a P x + (2 * a + -(4 * a ^ 2 * (x.ofLp 1 - P.ofLp 1) ^ 2)) * G a P x + (2 * a + -(4 * a ^ 2 * (x.ofLp 2 - P.ofLp 2) ^ 2)) * G a P x -/ ring
  refine ⟨nG h P, (L2.sum _ fun k _ => l k).to e, fun r n => ?_⟩
  --> r : Space → ℝ;  n : Nice ee r  ⊢ Kn ee (G a P) r = ip (LG a P) r
  refine ((HI.sum univ fun k _ => (l k).hi n.l).to (fun x => by rw [e, sum_mul]) (sum_congr rfl fun k _ => sub_eq_zero.1 ?_)).2.symm
  --> k : Fin 3;  x✝ : k ∈ univ
  --> ⊢ ip (D (G a P) (ee k)) (D r (ee k)) - ip (fun x => (2 * a + -4 * a ^ 2 * (x.ofLp k - P.ofLp k) ^ 2) * G a P x) r = 0
  refine ibp (ee k) (((nG h P).d k).hi n.l).1 ((((nG h P).d k).hi (n.d k)).sub ((l k).hi n.l)) fun x => ?_
  --> x : Space
  --> ⊢ HasDerivAt (fun t => D (G a P) (ee k) (x + t • ee k) * r (x + t • ee k)) (D (G a P) (ee k) x * D r (ee k) x - … * r x) 0
  simp only [DG]
  --> ⊢ HasDerivAt (fun t => -2 * a * ((x + t • ee k).ofLp k - P.ofLp k) * G a P (x + t • ee k) * r (x + t • ee k)) (-2 * a * (x.ofLp k - P.ofLp k) * G a P x * D r (ee k) x - …) 0
  exact (((((dco x k).sub_const (P k)).const_mul (-2*a)).fun_mul (dG a P x k)).fun_mul (dl0 n.s (ee k) x)).congr_deriv (by simp; /-> ⊢ (-(2 * a * G a P x) + 2 * a * (x.ofLp k - P.ofLp k) * (2 * a * (x.ofLp k - P.ofLp k) * G a P x)) * r x + -(2 * a * (x.ofLp k - P.ofLp k) * G a P x * D r (ee k) x) = -(2 * a * (x.ofLp k - P.ofLp k) * G a P x * D r (ee k) x) - (2 * a + -(4 * a ^ 2 * (x.ofLp k - P.ofLp k) ^ 2)) * G a P x * r x -/ ring)
lemma Lap.lin {n} {w l : ℕ → Space → ℝ} (h : ∀ i < n, Lap (w i) (l i)) (c) : Lap (lin n c w) (lin n c l) := by
  refine ⟨Nice.sum _ _ fun i k => (h i (mem_range.1 k)).n, .lin fun i k => (h i k).m, fun r m => ?_⟩
  --> r : Space → ℝ;  m : Nice ee r  ⊢ Kn ee (_root_.lin n c w) r = ip (_root_.lin n c l) r
  have this (k) : D (_root_.lin n c w) (ee k) = _root_.lin n c fun i => D (w i) (ee k) := Dsum _ _ (fun i k => (h i (mem_range.1 k)).n.s) _
  rw [ipl (fun i k => (h i k).m) m.l]
  --> ⊢ Kn ee (_root_.lin n c w) r = ∑ i ∈ range n, c i * ip (l i) r
  simp only [Kn, this, fun k => ipl (c := c) (fun i j => (h i j).n.d k) (m.d k)]
  --> ⊢ ∑ x, ∑ i ∈ range n, c i * ip (D (w i) (ee x)) (D r (ee x)) = ∑ i ∈ range n, c i * ip (l i) r
  rw [sum_comm]; /-> ⊢ ∑ y ∈ range n, ∑ x, c y * ip (D (w y) (ee x)) (D r (ee x)) = ∑ i ∈ range n, c i * ip (l i) r -/ exact sc fun i k => by rw [← (h i k).e r m, Kn, mul_sum]
lemma Lap.q {w l r} (h : Lap w l) (n : Nice ee r) (c : ℝ) : Kn ee (fun x => r x + c * w x) (fun x => r x + c * w x) = Kn ee r r + 2*c*ip l r + c^2 * ip l w := by
  rw [← h.e r n, ← h.e w h.n]
  --> ⊢ (Kn ee (fun x => r x + c * w x) fun x => r x + c * w x) = Kn ee r r + 2 * c * Kn ee w r + c ^ 2 * Kn ee w w
  simp only [Kn, Dadd n.s h.n.s, fun k => ipq (n.d k) (h.n.d k), sum_add_distrib, mul_sum]
def Ek (c d t : ℝ) := pw (1/(1+c*t^2)) * exp (-(t^2/(1+c*t^2))*d)
def Ph (c d : ℝ) := 2/√Real.pi * ∫ t in Set.Ioi 0, Ek c d t
lemma Ph0 (x : Space) : Ph 0 (‖x‖^2) = 1/‖x‖ := by
  have this (t) : Ek 0 (‖x‖^2) t = exp (-‖x‖^2*t^2) := by simp [Ek, pw, mul_comm]
  simp only [Ph, this, integral_gaussian_Ioi]
  rw [Real.sqrt_div Real.pi_pos.le, Real.sqrt_sq (norm_nonneg _)]; field_simp
lemma EkI {c} (h : 0 < c) (d) : IntegrableOn (Ek c d) (Set.Ioi 0) ∧ ∫ t in Set.Ioi 0, Ek c d t = 1/√c * boys 0 (d/c) := by
  have B (s) := ((by fun_prop : Continuous fun u : ℝ => exp (-(d/c)*u^2)).integral_hasStrictDerivAt 0 s).hasDerivAt
  --> B : ∀ (s : ℝ), HasDerivAt (fun u => ∫ (x : ℝ) in 0..u, exp (-(d / c) * x ^ 2)) (exp (-(d / c) * s ^ 2)) s
  have p := Real.sqrt_pos.2 h
  --> p : 0 < √c
  have A (t) (_ : t ∈ Set.Ici 0) : HasDerivAt (fun t => 1/√c * ∫ u in 0..Real.sin (Real.arctan (√c*t)), exp (-(d/c)*u^2)) (Ek c d t) t := by
    refine (((B _).comp t ((hasDerivAt_id' t).const_mul √c).arctan.sin).const_mul _).congr_deriv ?_
    --> ⊢ 1 / √c * (exp (-(d / c) * Real.sin (Real.arctan (√c * t)) ^ 2) * (Real.cos (Real.arctan (√c * t)) * (1 / (1 + (√c * t) ^ 2) * (√c * 1)))) = Ek c d t
    simp only [Real.sin_arctan, Real.cos_arctan, div_pow, mul_pow, Real.sq_sqrt h.le, Ek, pw]
    --> ⊢ 1 / √c * (exp (-(d / c) * (c * t ^ 2 / √(1 + c * t ^ 2) ^ 2)) * (1 / √(1 + c * t ^ 2) * (1 / (1 + c * t ^ 2) * (√c * 1)))) = 1 / (1 + c * t ^ 2) * √(1 / (1 + c * t ^ 2)) * exp (-(t ^ 2 / (1 + c * t ^ 2)) * d)
    rw [Real.sq_sqrt (by positivity), Real.sqrt_div zero_le_one, Real.sqrt_one]; /-> ⊢ 1 / √c * (exp (-(d / c) * (c * t ^ 2 / (1 + c * t ^ 2))) * …) = 1 / (1 + c * t ^ 2) * (1 / √(1 + c * t ^ 2)) * … -/ field_simp
  have T := (((B _).continuousAt.tendsto.comp ((Real.continuous_sin.tendsto _).comp ((Real.tendsto_arctan_atTop.mono_right nhdsWithin_le_nhds).comp (tendsto_id.const_mul_atTop p)))).const_mul (1/√c))
  --> T : Tendsto (fun x => 1 / √c * ((fun u => ∫ (x : ℝ) in 0..u, exp (-(d / c) * x ^ 2)) ∘ Real.sin ∘ Real.arctan ∘ fun x => √c * id x) x) atTop (𝓝 (1 / √c * ∫ (x : ℝ) in 0..Real.sin (Real.pi / 2), exp (-(d / c) * x ^ 2)))
  have P (t) (_ : t ∈ Set.Ioi 0) : 0 ≤ Ek c d t := by unfold Ek pw; /-> ⊢ 0 ≤ 1 / (1 + c * t ^ 2) * √(1 / (1 + c * t ^ 2)) * exp (-(t ^ 2 / (1 + c * t ^ 2)) * d) -/ positivity
  exact ⟨integrableOn_Ioi_deriv_of_nonneg' A P T, by rw [integral_Ioi_of_hasDerivAt_of_nonneg' A P T]; /-> ⊢ (1 / √c * ∫ (x : ℝ) in 0..Real.sin (Real.pi / 2), exp (-(d / c) * x ^ 2)) - 1 / √c * ∫ (u : ℝ) in 0..Real.sin (Real.arctan (√c * 0)), exp (-(d / c) * u ^ 2) = 1 / √c * boys 0 (d / c) -/ simp [boys]⟩
lemma erfi (s x : ℝ) : ∫ u in 0..s*x, exp (-u^2) = s * ∫ u in 0..x, exp (-s^2*u^2) := by
  have := intervalIntegral.smul_integral_comp_mul_left (a := 0) (b := x) (fun u => exp (-u^2)) s
  --> this : s • ∫ (x : ℝ) in 0..x, exp (-(s * x) ^ 2) = ∫ (x : ℝ) in s * 0..s * x, exp (-x ^ 2)
  simpa [mul_pow] using this.symm
lemma Phe {c} (h : 0 < c) (d) : Ph c d = phi c d := by
  rw [Ph, (EkI h d).2, phi]; split_ifs with k
  --> k : d < 1e-11  ⊢ 2 / √Real.pi * (1 / √c * boys 0 (d / c)) = 1 / √c * (2 / √Real.pi) * boys 0 (d / c)
  · ring
  --> k : ¬d < 1e-11  ⊢ 2 / √Real.pi * (1 / √c * boys 0 (d / c)) = erf √(d / c) / √d
  have p : 0 < d := by linarith
  have := erfi √(d/c) 1
  --> this : ∫ (u : ℝ) in 0..√(d / c) * 1, exp (-u ^ 2) = √(d / c) * ∫ (u : ℝ) in 0..1, exp (-√(d / c) ^ 2 * u ^ 2)
  rw [mul_one, Real.sq_sqrt (by positivity)] at this
  --> this : ∫ (u : ℝ) in 0..√(d / c), exp (-u ^ 2) = √(d / c) * ∫ (u : ℝ) in 0..1, exp (-(d / c) * u ^ 2)
  rw [erf, this, Real.sqrt_div p.le]; simp only [boys, mul_zero, pow_zero, one_mul]; /-> ⊢ 2 / √Real.pi * (1 / √c * ∫ (t : ℝ) in 0..1, exp (-(d / c) * t ^ 2)) = 2 / √Real.pi * (√d / √c * ∫ (t : ℝ) in 0..1, exp (-(d / c) * t ^ 2)) / √d -/ field_simp
lemma hPh {p c} (h : 0 < p) (k : 0 ≤ c) (M Q) : HI (fun x => G p M x * Ph c (‖x-Q‖^2)) (pw (Real.pi/p) * Ph (1/p+c) (‖M-Q‖^2)) := by
  have A (t : ℝ) : HI (fun x => G p M x * Ek c (‖x-Q‖^2) t) (pw (Real.pi/p) * Ek (1/p+c) (‖M-Q‖^2) t) := by
    refine ((hGG (a := p) (b := t^2/(1+c*t^2)) (by positivity) M Q).mul (pw (1/(1+c*t^2)))).to (fun x => mul_left_comm _ _ _) ?_
    --> ⊢ pw (Real.pi / p) * Ek (1 / p + c) (‖M - Q‖ ^ 2) t = pw (1 / (1 + c * t ^ 2)) * ov p (t ^ 2 / (1 + c * t ^ 2)) (‖M - Q‖ ^ 2)
    have m (x y : ℝ) (h : 0 ≤ x) : pw x * pw y = pw (x*y) := by simp only [pw, Real.sqrt_mul h]; /-> ⊢ x * √x * (y * √y) = x * y * (√x * √y) -/ ring
    rw [Ek, ov, ← mul_assoc, ← mul_assoc, m _ _ (by positivity), m _ _ (by positivity), red]
    --> ⊢ pw (Real.pi / p * (1 / (1 + (1 / p + c) * t ^ 2))) * exp (-(t ^ 2 / (1 + (1 / p + c) * t ^ 2)) * ‖M - Q‖ ^ 2) = pw (1 / (1 + c * t ^ 2) * (Real.pi / (p + t ^ 2 / (1 + c * t ^ 2)))) * exp (-(p * (t ^ 2 / (1 + c * t ^ 2)) / (p + t ^ 2 / (1 + c * t ^ 2))) * ‖M - Q‖ ^ 2)
    congr 2
    --> ⊢ Real.pi / p * (1 / (1 + (1 / p + c) * t ^ 2)) = 1 / (1 + c * t ^ 2) * …
    · field_simp; /-> ⊢ p * (1 + c * t ^ 2) + t ^ 2 = p + (1 + p * c) * t ^ 2 -/ ring
    --> ⊢ … * ‖M - Q‖ ^ 2 = … * ‖M - Q‖ ^ 2
    · congr 2; field_simp; /-> ⊢ t ^ 2 * (p * (1 + t ^ 2 * c) + t ^ 2) = t ^ 2 * (p + t ^ 2 * (1 + p * c)) -/ ring
  have I : Integrable (Function.uncurry fun t x => G p M x * Ek c (‖x-Q‖^2) t) ((volume.restrict (Set.Ioi 0)).prod volume) := by
    refine (integrable_prod_iff (Measurable.aestronglyMeasurable (by unfold Ek pw Function.uncurry; fun_prop))).2 ⟨ae_of_all _ fun t => (A t).1, ?_⟩
    --> ⊢ Integrable (fun x => ∫ (y : Space), ‖Function.uncurry (fun t x => G p M x * Ek c (‖x - Q‖ ^ 2) t) (x, y)‖) (volume.restrict (Set.Ioi 0))
    refine ((EkI (c := 1/p+c) (by positivity) (‖M-Q‖^2)).1.const_mul (pw (Real.pi/p))).congr (ae_of_all _ fun t => ?_)
    --> t : ℝ  ⊢ (fun x => pw (Real.pi / p) * Ek (1 / p + c) (‖M - Q‖ ^ 2) x) t = … t
    exact ((A t).to (fun x => Real.norm_of_nonneg (by simp only [Function.uncurry, G, Ek, pw]; positivity)) rfl).2.symm
  refine (HI.mul ⟨I.integral_prod_right, (integral_integral_swap I).symm⟩ (2/√Real.pi)).to (fun x => ?_) ?_
  --> x : Space
  --> ⊢ G p M x * Ph c (‖x - Q‖ ^ 2) = 2 / √Real.pi * ∫ (x_1 : ℝ) in Set.Ioi 0, Function.uncurry (fun t x => G p M x * Ek c (‖x - Q‖ ^ 2) t) (x_1, x)
  · simp only [Function.uncurry, integral_const_mul, Ph]; /-> ⊢ G p M x * (2 / √Real.pi * ∫ (t : ℝ) in Set.Ioi 0, Ek c (‖x - Q‖ ^ 2) t) = 2 / √Real.pi * (G p M x * ∫ (t : ℝ) in Set.Ioi 0, Ek c (‖x - Q‖ ^ 2) t) -/ ring
  --> ⊢ pw (Real.pi / p) * Ph (1 / p + c) (‖M - Q‖ ^ 2) = 2 / √Real.pi * ∫ (x : ℝ) in Set.Ioi 0, ∫ (y : Space), G p M y * Ek c (‖y - Q‖ ^ 2) x
  · simp only [fun t => (A t).2, integral_const_mul, Ph]; /-> ⊢ pw (Real.pi / p) * (2 / √Real.pi * ∫ (t : ℝ) in Set.Ioi 0, Ek (1 / p + c) (‖M - Q‖ ^ 2) t) = 2 / √Real.pi * (pw (Real.pi / p) * ∫ (t : ℝ) in Set.Ioi 0, Ek (1 / p + c) (‖M - Q‖ ^ 2) t) -/ ring
lemma hPP {a b c} (h : 0 < a+b) (k : 0 ≤ c) (P Q R) : HI (fun x => G a P x * G b Q x * Ph c (‖x-R‖^2)) (ov a b (‖P-Q‖^2) * Ph (1/(a+b)+c) (‖mid a b P Q-R‖^2)) :=
  ((hPh h k (mid a b P Q) R).mul (exp (-red a b * ‖P-Q‖^2))).to (fun x => by rw [Gmul h, mul_assoc]) (by rw [ov]; /-> ⊢ pw (Real.pi / (a + b)) * exp (-red a b * ‖P - Q‖ ^ 2) * Ph (1 / (a + b) + c) (‖mid a b P Q - R‖ ^ 2) = exp (-red a b * ‖P - Q‖ ^ 2) * (pw (Real.pi / (a + b)) * Ph (1 / (a + b) + c) (‖mid a b P Q - R‖ ^ 2)) -/ ring)

end
section
@[fun_prop] lemma cpi {X : Type} [TopologicalSpace X] {f : X → ℝ → ℝ} (h : Continuous fun p : X × ℝ => f p.1 p.2) (a b : ℝ) : Continuous fun x => ∫ t in a..b, f x t :=
  intervalIntegral.continuous_parametric_intervalIntegral_of_continuous' h a b
def J (a h : ℝ) (f : ℝ → ℝ) := ∫ t in a..a+h, f t
@[fun_prop] lemma Jc {X : Type} [TopologicalSpace X] {f : X → ℝ → ℝ} (a h : ℝ) (c : Continuous fun p : X × ℝ => f p.1 p.2) : Continuous fun x => J a h (fun t => f x t) := cpi c _ _
section
variable {a h : ℝ} {f g : ℝ → ℝ}
lemma Jadd (c : Continuous f) (d : Continuous g) : J a h (fun t => f t + g t) = J a h f + J a h g := intervalIntegral.integral_add (c.intervalIntegrable _ _) (d.intervalIntegrable _ _)
lemma Jsub (c : Continuous f) (d : Continuous g) : J a h (fun t => f t - g t) = J a h f - J a h g := intervalIntegral.integral_sub (c.intervalIntegrable _ _) (d.intervalIntegrable _ _)
lemma Jmul (c : ℝ) : J a h (fun t => c * f t) = c * J a h f := intervalIntegral.integral_const_mul _ _
lemma Jk (c : ℝ) : J a h (fun _ => c) = h*c := by simp [J]
lemma Jle (a) (p : 0 < h) (l : ∀ t, f t ≤ g t) (c : Continuous f := by fun_prop) (d : Continuous g := by fun_prop) : J a h f ≤ J a h g :=
  intervalIntegral.integral_mono (by linarith) (c.intervalIntegrable _ _) (d.intervalIntegrable _ _) l
lemma Jd (d : ∀ t, HasDerivAt f (g t) t) (c : Continuous g) : J a h g = f (a+h) - f a := intervalIntegral.integral_eq_sub_of_hasDerivAt (fun t _ => d t) (c.intervalIntegrable _ _)
lemma Jdl {F F' : ℝ → ℝ} (p : 0 < h) (d : ∀ t ∈ Set.Icc a (a+h), HasDerivAt F (F' t) t) (c : Continuous g) (l : ∀ t ∈ Set.Icc a (a+h), F' t ≤ g t) : F (a+h) - F a ≤ J a h g :=
  intervalIntegral.sub_le_integral_of_hasDeriv_right_of_le (by linarith) (fun t k => (d t k).continuousAt.continuousWithinAt) (fun t k => (d t (Set.Ioo_subset_Icc_self k)).hasDerivWithinAt) c.integrableOn_Icc fun t k => l t (Set.Ioo_subset_Icc_self k)
lemma Jsw (p : 0 < h) (a b k) (f : ℝ → ℝ → ℝ) (c : Continuous (fun p : ℝ × ℝ => f p.1 p.2) := by fun_prop) : J b k (fun x => J a h fun y => f x y) = J a h fun y => J b k fun x => f x y := by
  simp only [J, intervalIntegral.integral_of_le (by linarith : a ≤ a+h)]
  --> ⊢ ∫ (t : ℝ) in b..b + k, ∫ (t_1 : ℝ) in Set.Ioc a (a + h), f t t_1 ∂volume = ∫ (t : ℝ) in Set.Ioc a (a + h), ∫ (t_1 : ℝ) in b..b + k, f t_1 t ∂volume
  apply intervalIntegral_integral_swap
  --> ⊢ Integrable (Function.uncurry f) ((volume.restrict (Set.uIoc b (b + k))).prod (volume.restrict (Set.Ioc a (a + h))))
  rw [Measure.prod_restrict]
  --> ⊢ Integrable (Function.uncurry f) ((volume.prod volume).restrict (Set.uIoc b (b + k) ×ˢ Set.Ioc a (a + h)))
  exact (c.continuousOn.integrableOn_compact (isCompact_uIcc.prod isCompact_Icc)).mono_set (Set.prod_mono Set.uIoc_subset_uIcc Set.Ioc_subset_Icc_self)
lemma Jder (p : 0 < h) (a) {f g : ℝ → ℝ → ℝ} (d : ∀ x y, HasDerivAt (f · y) (g x y) x) (c : ∀ x, Continuous (fun y => f x y)) (e : Continuous fun p : ℝ × ℝ => g p.1 p.2) (x) : HasDerivAt (fun x => J a h fun y => f x y) (J a h fun y => g x y) x := by
  have this (x) : J a h (fun y => f x y) = J a h (f 0) + ∫ t in 0..x, J a h fun y => g t y := by
    have := Jsw p a 0 x g e
    --> this : (J 0 x fun x => J a h fun y => g x y) = J a h fun y => J 0 x fun x => g x y
    simp only [fun y => Jd (a := 0) (h := x) (d · y) (by fun_prop)] at this
    --> this : (J 0 x fun x => J a h fun y => g x y) = J a h fun y => f (0 + x) y - f 0 y
    rw [Jsub (c _) (c _), J, zero_add] at this; rw [this]; /-> this : (∫ (t : ℝ) in 0..x, J a h fun y => g t y) = (J a h fun y => f x y) - J a h fun y => f 0 y  ⊢ (J a h fun y => f x y) = J a h (f 0) + ((J a h fun y => f x y) - J a h fun y => f 0 y) -/ ring
  rw [funext this]
  --> ⊢ HasDerivAt (fun x => J a h (f 0) + ∫ (t : ℝ) in 0..x, J a h fun y => g t y) (J a h fun y => g x y) x
  exact ((Jc a h e).integral_hasStrictDerivAt 0 x).hasDerivAt.const_add _
lemma Jvar (c : Continuous f) (m) : J a h (fun t => (f t - m)^2) = J a h (fun t => f t^2) - 2*m*J a h f + h*m^2 := by
  rw [← Jk (a := a) (m^2), ← Jmul, ← Jsub, ← Jadd]; congr 1; ext; /-> ⊢ (f x✝ - m) ^ 2 = f x✝ ^ 2 - 2 * m * f x✝ + m ^ 2 -/ ring
  --> ⊢ Continuous fun t => f t ^ 2 - 2 * m * f t
  all_goals fun_prop
lemma Jen (a) (p : 0 < h) (f : ℝ → ℝ) (c : Continuous f := by fun_prop) : J a h f^2 ≤ h * J a h fun t => f t^2 := by
  have := Jle a p fun t => sq_nonneg (f t - J a h f/h)
  --> this : (J a h fun t => 0) ≤ J a h fun t => (f t - J a h f / h) ^ 2
  rw [Jvar c, Jk] at this; field_simp at this; /-> this : h ^ 2 * 0 ≤ (h * J a h fun t => f t ^ 2) - 2 * J a h f ^ 2 + J a h f ^ 2 -/ nlinarith
lemma poi (a) (p : 0 < h) (d : ∀ t, HasDerivAt f (g t) t) (c : Continuous g := by fun_prop) : h * J a h (fun t => f t^2) ≤ J a h f^2 + h^3/9.7 * J a h fun t => g t^2 := by
  have e : Continuous f := continuous_iff_continuousAt.2 fun t => (d t).continuousAt
  obtain ⟨m, hm⟩ : ∃ m, J a h f = h*m := ⟨J a h f/h, by field_simp⟩
  obtain ⟨W, dW, W0, W1⟩ : ∃ W : ℝ → ℝ, (∀ t, HasDerivAt W (f t - m) t) ∧ W a = 0 ∧ W (a+h) = 0 :=
    ⟨fun t => ∫ s in a..t, f s - m, fun t => ((e.sub continuous_const).integral_hasStrictDerivAt a t).hasDerivAt, by simp, by
      --> ⊢ (fun t => ∫ (s : ℝ) in a..t, f s - m) (a + h) = 0
      change J a h _ = 0; /-> ⊢ (J a h fun t => f t - m) = 0 -/ rw [Jsub e continuous_const, Jk, hm, sub_self]⟩
  set k := 3.12/h with hk
  have kh : k*h = 3.12 := by rw [hk]; /-> ⊢ 3.12 / h * h = 3.12 -/ field_simp
  have k0 : 0 < k := by positivity
  have T (t) (i : t ∈ Set.Icc a (a+h)) : HasDerivAt (fun t => Real.tan (k*(t-(a+h/2)))) (k*(1+Real.tan (k*(t-(a+h/2)))^2)) t := by
    have q : Real.cos (k*(t-(a+h/2))) ≠ 0 := (Real.cos_pos_of_mem_Ioo (by constructor <;> nlinarith [i.1, i.2, Real.pi_gt_d2])).ne'
    refine ((Real.hasDerivAt_tan q).comp t (((hasDerivAt_id' t).sub_const _).const_mul k)).congr_deriv ?_
    --> ⊢ 1 / Real.cos (k * (t - (a + h / 2))) ^ 2 * (k * 1) = k * (1 + Real.tan (k * (t - (a + h / 2))) ^ 2)
    rw [← Real.inv_one_add_tan_sq q]; /-> ⊢ 1 / (1 + Real.tan (k * (t - (a + h / 2))) ^ 2)⁻¹ * (k * 1) = k * (1 + Real.tan (k * (t - (a + h / 2))) ^ 2) -/ simp [mul_comm]
  have := Jdl (g := fun t => g t^2 - k^2*(f t-m)^2) p (fun t i => ((((dW t).fun_mul ((d t).sub_const m)).const_mul (-2*k^2)).fun_sub (((T t i).fun_mul ((dW t).fun_mul (dW t))).const_mul (k^3)))) (by fun_prop) fun t _ => by
    --> t : ℝ;  x✝ : t ∈ Set.Icc a (a + h)
    --> ⊢ -2 * k ^ 2 * ((f t - m) * (f t - m) + W t * g t) - k ^ 3 * (k * (1 + Real.tan (k * (t - (a + h / 2))) ^ 2) * (W t * W t) + Real.tan (k * (t - (a + h / 2))) * ((f t - m) * W t + W t * (f t - m))) ≤ g t ^ 2 - k ^ 2 * (f t - m) ^ 2
    generalize Real.tan _ = s
    --> s : ℝ
    --> ⊢ … - k ^ 3 * (k * (1 + s ^ 2) * (W t * W t) + s * ((f t - m) * W t + W t * (f t - m))) ≤ g t ^ 2 - k ^ 2 * (f t - m) ^ 2
    nlinarith [sq_nonneg (g t + k^2*W t), sq_nonneg (k*(f t-m+k*s*W t))]
  --> this : -2 * k ^ 2 * (W (a + h) * (f (a + h) - m)) - k ^ 3 * (Real.tan (k * (a + h - (a + h / 2))) * (W (a + h) * W (a + h))) - (-2 * k ^ 2 * (W a * (f a - m)) - k ^ 3 * (Real.tan (k * (a - (a + h / 2))) * (W a * W a))) ≤ J a h fun t => g t ^ 2 - k ^ 2 * (f t - m) ^ 2
  rw [W0, W1, Jsub (by fun_prop) (by fun_prop), Jmul, Jvar e, hm] at this
  --> this : -2 * k ^ 2 * (0 * (f (a + h) - m)) - k ^ 3 * (… * (0 * 0)) - (-2 * k ^ 2 * (0 * (f a - m)) - k ^ 3 * (Real.tan (k * (a - (a + h / 2))) * (0 * 0))) ≤ (J a h fun t => g t ^ 2) - k ^ 2 * ((J a h fun t => f t ^ 2) - 2 * m * (h * m) + h * m ^ 2)
  have q := Jle a p fun t => sq_nonneg (g t)
  --> q : (J a h fun t => 0) ≤ J a h fun t => g t ^ 2
  rw [Jk] at q
  --> q : h * 0 ≤ J a h fun t => g t ^ 2
  have r : J a h (fun t => f t^2) - h*m^2 ≤ J a h (fun t => g t^2) / k^2 := by rw [le_div_iff₀ (by positivity)]; /-> ⊢ ((J a h fun t => f t ^ 2) - h * m ^ 2) * k ^ 2 ≤ J a h fun t => g t ^ 2 -/ linarith
  rw [hk, div_pow, div_div_eq_mul_div] at r
  --> r : (J a h fun t => f t ^ 2) - h * m ^ 2 ≤ (J a h fun t => g t ^ 2) * h ^ 2 / 3.12 ^ 2
  rw [hm]; norm_num at r ⊢; /-> r : (J a h fun t => f t ^ 2) ≤ (J a h fun t => g t ^ 2) * h ^ 2 / (6084 / 625) + h * m ^ 2  ⊢ (h * J a h fun t => f t ^ 2) ≤ (h * m) ^ 2 + h ^ 3 / (97 / 10) * J a h fun t => g t ^ 2 -/ nlinarith [mul_le_mul_of_nonneg_left r p.le, mul_le_mul_of_nonneg_left q (pow_pos p 3).le]
lemma flux1 (a) (p : 0 < h) (d : ∀ t, HasDerivAt f (g t) t) (u v : ℝ) (c : Continuous g := by fun_prop) : 2*v*f (a+h) - 2*u*f a - 2*(v-u)/h*J a h f - h*(u^2+v^2)/2 ≤ J a h fun t => g t^2 := by
  have e : Continuous f := continuous_iff_continuousAt.2 fun t => (d t).continuousAt
  obtain ⟨s, rfl⟩ : ∃ s, v = u+s*h := ⟨(v-u)/h, by field_simp; /-> ⊢ v = u + (v - u) -/ ring⟩
  --> ⊢ 2 * (u + s * h) * f (a + h) - 2 * u * f a - 2 * (u + s * h - u) / h * J a h f - h * (u ^ 2 + (u + s * h) ^ 2) / 2 ≤ J a h fun t => g t ^ 2
  have i (t) := (hasDerivAt_id' t).sub_const a
  --> i : ∀ (t : ℝ), HasDerivAt (fun x => x - a) 1 t
  have := Jdl (a := a) (g := fun t => g t^2 + 2*s*f t + u^2) p (fun t _ => ((((i t).const_mul (2*s)).const_add (2*u)).fun_mul (d t)).fun_sub (((i t).fun_mul (i t)).const_mul (u*s+s^2*h/2))) (by fun_prop) fun t k => by
    --> t : ℝ;  k : t ∈ Set.Icc a (a + h)
    --> ⊢ 2 * s * 1 * f t + (2 * u + 2 * s * (t - a)) * g t - (u * s + s ^ 2 * h / 2) * (1 * (t - a) + (t - a) * 1) ≤ g t ^ 2 + 2 * s * f t + u ^ 2
    nlinarith [sq_nonneg (g t - u - s*(t-a)), mul_nonneg (sq_nonneg s) (mul_nonneg (sub_nonneg.2 k.1) (sub_nonneg.2 k.2))]
  --> this : (2 * u + 2 * s * (a + h - a)) * f (a + h) - (u * s + s ^ 2 * h / 2) * ((a + h - a) * (a + h - a)) - ((2 * u + 2 * s * (a - a)) * f a - (u * s + s ^ 2 * h / 2) * ((a - a) * (a - a))) ≤ J a h fun t => g t ^ 2 + 2 * s * f t + u ^ 2
  rw [Jadd (by fun_prop) (by fun_prop), Jadd (by fun_prop) (by fun_prop), Jmul, Jk] at this
  --> this : … ≤ (J a h fun t => g t ^ 2) + 2 * s * J a h f + h * u ^ 2
  rw [show 2*(u+s*h-u)/h = 2*s by field_simp; ring]; /-> ⊢ … - 2 * s * J a h f - h * (u ^ 2 + (u + s * h) ^ 2) / 2 ≤ J a h fun t => g t ^ 2 -/ linarith
end
def mk3 (d : Fin 3) (x y z : ℝ) : Space := x • ee (d+1) + y • ee (d+2) + z • ee d
@[fun_prop] lemma mkc {X : Type} [TopologicalSpace X] {f g k : X → ℝ} (d) (a : Continuous f) (b : Continuous g) (c : Continuous k) : Continuous fun x => mk3 d (f x) (g x) (k x) := by unfold mk3; /-> ⊢ Continuous[inst✝, _] fun x => f x • ee (d + 1) + g x • ee (d + 2) + k x • ee d -/ fun_prop
lemma mkr (d x y z) : mk3 (d+1) y z x = mk3 d x y z := by
  rw [mk3, mk3, show d+1+1 = d+2 by omega, show d+1+2 = d by omega]; /-> ⊢ y • ee (d + 2) + z • ee d + x • ee (d + 1) = x • ee (d + 1) + y • ee (d + 2) + z • ee d -/ abel
def cube (a : Fin 3 → ℝ) (h : ℝ) : Set Space := {x | ∀ d, x d ∈ Set.Ioc (a d) (a d+h)}
lemma cubem (a h) : MeasurableSet (cube a h) := by
  rw [cube, Set.setOf_forall]; /-> ⊢ MeasurableSet (⋂ i, {x | x.ofLp i ∈ Set.Ioc (a i) (a i + h)}) -/ exact .iInter fun d => measurableSet_Ioc.preimage (by fun_prop)
lemma cubei (a h) {f : Space → ℝ} (c : Continuous f) : IntegrableOn f (cube a h) :=
  (c.continuousOn.integrableOn_compact ((isCompact_Icc (a := a) (b := fun d => a d+h)).image (PiLp.continuous_toLp 2 _))).mono_set fun x k => ⟨x, ⟨fun d => (k d).1.le, fun d => (k d).2⟩, rfl⟩
lemma cubeJ (a) {h} (p : 0 < h) (d) {f : Space → ℝ} (c : Continuous f) : ∫ x in cube a h, f x = J (a (d+1)) h fun x => J (a (d+2)) h fun y => J (a d) h fun z => f (mk3 d x y z) := by
  let Q (d) := J (a (d+1)) h fun x => J (a (d+2)) h fun y => J (a d) h fun z => f (mk3 d x y z)
  have r (d) : Q d = Q (d+1) := by
    simp only [Q, mkr, show d+1+1 = d+2 by omega, show d+1+2 = d by omega]
    --> ⊢ (J (a (d + 1)) h fun x => J (a (d + 2)) h fun y => J (a d) h fun z => f (mk3 d x y z)) = J (a (d + 2)) h fun x => J (a d) h fun y => J (a (d + 1)) h fun z => f (mk3 d z x y)
    rw [Jsw p _ _ _ fun x y => J (a d) h fun z => f (mk3 d x y z)]; congr 1; ext y; /-> y : ℝ  ⊢ (J (a (d + 1)) h fun x => J (a d) h fun z => f (mk3 d x y z)) = J (a d) h fun y_1 => J (a (d + 1)) h fun z => f (mk3 d z y y_1) -/ exact Jsw p _ _ _ fun x z => f (mk3 d x y z)
  suffices k : ∫ x in cube a h, f x = Q 2 by
    --> k : ∫ (x : Space) in cube a h, f x = Q 2
    fin_cases d; /-> ⊢ ∫ (x : Space) in cube a h, f x = J (a ((fun i => i) ⟨0, ⋯⟩ + 1)) h fun x => J (a ((fun i => i) ⟨0, ⋯⟩ + 2)) h fun y => J (a ((fun i => i) ⟨0, ⋯⟩)) h fun z => f (mk3 ((fun i => i) ⟨0, ⋯⟩) x y z) -/ exacts [k.trans (r 2), k.trans (r 1).symm, k]
  let e : Space ≃ᵐ ℝ × ℝ × ℝ := (MeasurableEquiv.toLp 2 _).symm.trans ((MeasurableEquiv.piFinSuccAbove (fun _ => ℝ) 0).trans ((MeasurableEquiv.refl ℝ).prodCongr MeasurableEquiv.finTwoArrow))
  have m : MeasurePreserving e := (((MeasurePreserving.id volume).prod (volume_preserving_finTwoArrow ℝ)).comp (volume_preserving_piFinSuccAbove (fun _ => ℝ) 0)).comp (EuclideanSpace.volume_preserving_symm_measurableEquiv_toLp (Fin 3))
  have ex (x) : e x = (x 0, x 1, x 2) := rfl
  have := m.setIntegral_preimage_emb e.measurableEmbedding (fun q => f (mk3 2 q.1 q.2.1 q.2.2)) (Set.Ioc (a 0) (a 0+h) ×ˢ Set.Ioc (a 1) (a 1+h) ×ˢ Set.Ioc (a 2) (a 2+h))
  --> this : ∫ (x : Space) in ⇑e ⁻¹' Set.Ioc (a 0) (a 0 + h) ×ˢ Set.Ioc (a 1) (a 1 + h) ×ˢ Set.Ioc (a 2) (a 2 + h), f (mk3 2 (e x).1 (e x).2.1 (e x).2.2) ∂volume = ∫ (y : ℝ × ℝ × ℝ) in Set.Ioc (a 0) (a 0 + h) ×ˢ Set.Ioc (a 1) (a 1 + h) ×ˢ Set.Ioc (a 2) (a 2 + h), f (mk3 2 y.1 y.2.1 y.2.2) ∂volume
  refine Eq.trans ?_ (this.trans ?_)
  --> ⊢ ∫ (x : Space) in cube a h, f x = ∫ (x : Space) in ⇑e ⁻¹' Set.Ioc (a 0) (a 0 + h) ×ˢ Set.Ioc (a 1) (a 1 + h) ×ˢ Set.Ioc (a 2) (a 2 + h), f (mk3 2 (e x).1 (e x).2.1 (e x).2.2) ∂volume
  · congr 1
    --> ⊢ volume.restrict (cube a h) = volume.restrict (⇑e ⁻¹' …)
    · congr 1; ext x; /-> x : Space  ⊢ x ∈ cube a h ↔ x ∈ ⇑e ⁻¹' Set.Ioc (a 0) (a 0 + h) ×ˢ Set.Ioc (a 1) (a 1 + h) ×ˢ Set.Ioc (a 2) (a 2 + h) -/ simp [cube, ex, Fin.forall_fin_succ]
    --> ⊢ (fun x => f x) = fun x => f (mk3 2 (e x).1 (e x).2.1 (e x).2.2)
    · ext x; congr 1; ext d; /-> x : Space  ⊢ x.ofLp d = (mk3 2 (e x).1 (e x).2.1 (e x).2.2).ofLp d -/ fin_cases d <;> simp [ex, mk3, eea]
  --> ⊢ ∫ (y : ℝ × ℝ × ℝ) in Set.Ioc (a 0) (a 0 + h) ×ˢ Set.Ioc (a 1) (a 1 + h) ×ˢ Set.Ioc (a 2) (a 2 + h), f (mk3 2 y.1 y.2.1 y.2.2) ∂volume = Q 2
  simp only [Q, J, fun f (a : ℝ) => intervalIntegral.integral_of_le (E := ℝ) (f := f) (μ := volume) (by linarith : a ≤ a+h)]
  --> ⊢ … = ∫ (t : ℝ) in Set.Ioc (a (2 + 1)) (a (2 + 1) + h), ∫ (t_1 : ℝ) in Set.Ioc (a (2 + 2)) (a (2 + 2) + h), ∫ (t_2 : ℝ) in Set.Ioc (a 2) (a 2 + h), f (mk3 2 t t_1 t_2) ∂volume ∂volume ∂volume
  rw [Measure.volume_eq_prod, setIntegral_prod]
  --> ⊢ ∫ (x : ℝ) in Set.Ioc (a 0) (a 0 + h), ∫ (y : ℝ × ℝ) in …, f (mk3 2 (x, y).1 (x, y).2.1 (x, y).2.2) = …
  · congr 1; ext x; rw [Measure.volume_eq_prod, setIntegral_prod]; /-> x : ℝ  ⊢ ∫ (x_1 : ℝ) in Set.Ioc (a 1) (a 1 + h), ∫ (y : ℝ) in Set.Ioc (a 2) (a 2 + h), f (mk3 2 (x, x_1, y).1 (x, x_1, y).2.1 (x, x_1, y).2.2) = ∫ (t : ℝ) in Set.Ioc (a (2 + 2)) (a (2 + 2) + h), ∫ (t_1 : ℝ) in Set.Ioc (a 2) (a 2 + h), f (mk3 2 x t t_1) ∂volume ∂volume -/ rfl
    --> x : ℝ
    --> ⊢ IntegrableOn (fun y => …) (Set.Ioc (a 1) (a 1 + h) ×ˢ Set.Ioc (a 2) (a 2 + h)) (volume.prod volume)
    exact (ContinuousOn.integrableOn_compact (isCompact_Icc.prod isCompact_Icc) (Continuous.continuousOn (by fun_prop))).mono_set (Set.prod_mono Set.Ioc_subset_Icc_self Set.Ioc_subset_Icc_self)
  --> ⊢ IntegrableOn (fun y => f (mk3 2 y.1 y.2.1 y.2.2)) (Set.Ioc (a 0) (a 0 + h) ×ˢ …) (volume.prod volume)
  exact (ContinuousOn.integrableOn_compact (isCompact_Icc.prod (isCompact_Icc.prod isCompact_Icc)) (Continuous.continuousOn (by fun_prop))).mono_set (Set.prod_mono Set.Ioc_subset_Icc_self (Set.prod_mono Set.Ioc_subset_Icc_self Set.Ioc_subset_Icc_self))
section
variable (a : Fin 3 → ℝ) {h : ℝ} (p : 0 < h) {u : Space → ℝ} (s : ContDiff ℝ (⊤:ℕ∞) u)
include s in
lemma dz (d x y z) : HasDerivAt (fun z => u (mk3 d x y z)) (D u (ee d) (mk3 d x y z)) z := dl s _ _ _
include p s
lemma poi3 : h^3 * (∫ x in cube a h, u x^2) ≤ (∫ x in cube a h, u x)^2 + h^5/9.7 * ∑ d, ∫ x in cube a h, D u (ee d) x^2 := by
  have c := s.continuous
  --> c : Continuous u
  have c' := Dc s
  --> c' : ∀ (v : Space), Continuous (D u v)
  have dx (x y z) : HasDerivAt (fun x => u (mk3 0 x y z)) (D u (ee 1) (mk3 0 x y z)) x := by simp only [← mkr 0]; /-> ⊢ HasDerivAt (fun x => u (mk3 (0 + 1) y z x)) (D u (ee 1) (mk3 (0 + 1) y z x)) x -/ exact dz s 1 y z x
  have dy (x y z) : HasDerivAt (fun y => u (mk3 0 x y z)) (D u (ee 2) (mk3 0 x y z)) y := by simp only [← mkr 0, ← mkr (0+1)]; /-> ⊢ HasDerivAt (fun y => u (mk3 (0 + 1 + 1) z x y)) (D u (ee 2) (mk3 (0 + 1 + 1) z x y)) y -/ exact dz s 2 z x y
  have dz := dz s 0
  --> dz : ∀ (x y z : ℝ), HasDerivAt (fun z => u (mk3 0 x y z)) (D u (ee 0) (mk3 0 x y z)) z
  have c0 := c' (ee 0); have c1 := c' (ee 1); have c2 := c' (ee 2)
  --> c0 : Continuous (D u (ee 0));  c1 : Continuous (D u (ee 1));  c2 : Continuous (D u (ee 2))
  rw [Fin.sum_univ_three]
  --> ⊢ … ≤ … + h ^ 5 / 9.7 * (((∫ (x : Space) in cube a h, D u (ee 0) x ^ 2) + ∫ (x : Space) in cube a h, D u (ee 1) x ^ 2) + ∫ (x : Space) in cube a h, D u (ee 2) x ^ 2)
  generalize D u (ee 0) = u0 at *; generalize D u (ee 1) = u1 at *; generalize D u (ee 2) = u2 at *
  --> u0 : Space → ℝ;  dz : ∀ (x y z : ℝ), HasDerivAt (fun z => u (mk3 0 x y z)) (u0 (mk3 0 x y z)) z
  --> c0 : Continuous u0;  u1 : Space → ℝ
  --> dx : ∀ (x y z : ℝ), HasDerivAt (fun x => u (mk3 0 x y z)) (u1 (mk3 0 x y z)) x;  c1 : Continuous u1
  --> u2 : Space → ℝ;  dy : ∀ (x y z : ℝ), HasDerivAt (fun y => u (mk3 0 x y z)) (u2 (mk3 0 x y z)) y
  --> c2 : Continuous u2
  --> ⊢ … ≤ … + h ^ 5 / 9.7 * (((∫ (x : Space) in cube a h, u0 x ^ 2) + ∫ (x : Space) in cube a h, u1 x ^ 2) + ∫ (x : Space) in cube a h, u2 x ^ 2)
  simp (disch := fun_prop) only [cubeJ a p 0, zero_add]
  have A := Jle (a 1) p fun x => Jle (a 2) p fun y => poi (a 0) p (dz x y)
  --> A : (J (a 1) h fun x => J (a 2) h fun y => h * J (a 0) h fun t => u (mk3 0 x y t) ^ 2) ≤ J (a 1) h fun x => J (a 2) h fun y => (J (a 0) h fun z => u (mk3 0 x y z)) ^ 2 + h ^ 3 / 9.7 * J (a 0) h fun t => u0 (mk3 0 x y t) ^ 2
  --> ⊢ (long)
  have B := Jle (a 1) p fun x => poi (a 2) p (Jder p (a 0) (dy x) (fun _ => by fun_prop) (by fun_prop))
  --> B : (J (a 1) h fun x => h * J (a 2) h fun t => (J (a 0) h fun y => u (mk3 0 x t y)) ^ 2) ≤ J (a 1) h fun x => (J (a 2) h fun x_1 => J (a 0) h fun y => u (mk3 0 x x_1 y)) ^ 2 + h ^ 3 / 9.7 * J (a 2) h fun t => (J (a 0) h fun y => u2 (mk3 0 x t y)) ^ 2
  --> ⊢ (long)
  have C := poi (a 1) p (Jder p (a 2) (fun x y => Jder p (a 0) (dx · y) (fun _ => by fun_prop) (by fun_prop) x) (fun _ => by fun_prop) (by fun_prop))
  --> C : (h * J (a 1) h fun t => (J (a 2) h fun y => J (a 0) h fun y_1 => u (mk3 0 t y y_1)) ^ 2) ≤ (J (a 1) h fun x => J (a 2) h fun y => J (a 0) h fun y_1 => u (mk3 0 x y y_1)) ^ 2 + h ^ 3 / 9.7 * J (a 1) h fun t => (J (a 2) h fun y => J (a 0) h fun y_1 => u1 (mk3 0 t y y_1)) ^ 2
  --> ⊢ (long)
  have E := Jle (a 1) p fun x => Jle (a 2) p fun y => Jen (a 0) p fun z => u2 (mk3 0 x y z)
  --> E : (J (a 1) h fun x => J (a 2) h fun y => (J (a 0) h fun z => u2 (mk3 0 x y z)) ^ 2) ≤ J (a 1) h fun x => J (a 2) h fun y => h * J (a 0) h fun t => u2 (mk3 0 x y t) ^ 2
  --> ⊢ (long)
  have F := Jle (a 1) p fun x => Jle (a 2) p fun y => Jen (a 0) p fun z => u1 (mk3 0 x y z)
  --> F : (J (a 1) h fun x => J (a 2) h fun y => (J (a 0) h fun z => u1 (mk3 0 x y z)) ^ 2) ≤ J (a 1) h fun x => J (a 2) h fun y => h * J (a 0) h fun t => u1 (mk3 0 x y t) ^ 2
  --> ⊢ (long)
  have H := Jle (a 1) p fun x => Jen (a 2) p fun y => J (a 0) h fun z => u1 (mk3 0 x y z)
  --> H : (J (a 1) h fun x => (J (a 2) h fun y => J (a 0) h fun z => u1 (mk3 0 x y z)) ^ 2) ≤ J (a 1) h fun x => h * J (a 2) h fun t => (J (a 0) h fun z => u1 (mk3 0 x t z)) ^ 2
  --> ⊢ (long)
  simp (disch := fun_prop) only [Jadd, Jmul] at A B E F H
  --> A : (h * J (a 1) h fun t => J (a 2) h fun t_1 => J (a 0) h fun t_2 => u (mk3 0 t t_1 t_2) ^ 2) ≤ (J (a 1) h fun t => J (a 2) h fun t_1 => (J (a 0) h fun z => u (mk3 0 t t_1 z)) ^ 2) + h ^ 3 / 9.7 * J (a 1) h fun t => J (a 2) h fun t_1 => J (a 0) h fun t_2 => u0 (mk3 0 t t_1 t_2) ^ 2
  --> B : (h * J (a 1) h fun t => J (a 2) h fun t_1 => (J (a 0) h fun y => u (mk3 0 t t_1 y)) ^ 2) ≤ (J (a 1) h fun t => (J (a 2) h fun x => J (a 0) h fun y => u (mk3 0 t x y)) ^ 2) + h ^ 3 / 9.7 * J (a 1) h fun t => J (a 2) h fun t_1 => (J (a 0) h fun y => u2 (mk3 0 t t_1 y)) ^ 2
  --> E : … ≤ h * J (a 1) h fun t => J (a 2) h fun t_1 => J (a 0) h fun t_2 => u2 (mk3 0 t t_1 t_2) ^ 2
  --> F : … ≤ h * J (a 1) h fun t => J (a 2) h fun t_1 => J (a 0) h fun t_2 => u1 (mk3 0 t t_1 t_2) ^ 2
  --> H : … ≤ h * J (a 1) h fun t => J (a 2) h fun t_1 => (J (a 0) h fun z => u1 (mk3 0 t t_1 z)) ^ 2
  --> ⊢ (long)
  have m {x y : ℝ} (l : x ≤ y) (n : ℕ) := mul_le_mul_of_nonneg_left l (pow_pos p n).le
  --> m : ∀ {x y : ℝ}, x ≤ y → ∀ (n : ℕ), h ^ n * x ≤ h ^ n * y  ⊢ (long)
  simp only [show (9.7:ℝ) = 97/10 by norm_num] at A B C ⊢
  --> A : … ≤ … + h ^ 3 / (97 / 10) * …;  B : … ≤ … + h ^ 3 / (97 / 10) * …
  --> C : … ≤ … + h ^ 3 / (97 / 10) * …  ⊢ (long)
  linarith [m A 2, m B 1, m E 4, m F 4, m H 3]
def Pr (u : Space → ℝ) (d x y z) := ∫ s in 0..x, ∫ t in 0..y, u (mk3 d s t z)
def Fa (u : Space → ℝ) (d) (x y h z : ℝ) := Pr u d (x+h) (y+h) z - Pr u d x (y+h) z - Pr u d (x+h) y z + Pr u d x y z
lemma flux3 (d) (v w : ℝ) : 2*w*Fa u d (a (d+1)) (a (d+2)) h (a d+h) - 2*v*Fa u d (a (d+1)) (a (d+2)) h (a d) - 2*(w-v)/h*(∫ x in cube a h, u x) - h^3*(v^2+w^2)/2 ≤ ∫ x in cube a h, D u (ee d) x^2 := by
  have c := s.continuous
  --> c : Continuous u
  have c' := Dc s (ee d)
  --> c' : Continuous (D u (ee d))
  have dz := dz s d
  --> dz : ∀ (x y z : ℝ), HasDerivAt (fun z => u (mk3 d x y z)) (D u (ee d) (mk3 d x y z)) z
  generalize D u (ee d) = u0 at *
  --> u0 : Space → ℝ;  c' : Continuous u0
  --> dz : ∀ (x y z : ℝ), HasDerivAt (fun z => u (mk3 d x y z)) (u0 (mk3 d x y z)) z
  --> ⊢ … ≤ ∫ (x : Space) in cube a h, u0 x ^ 2
  have e (x y z) : Fa u d x y h z = J x h fun x => J y h fun y => u (mk3 d x y z) := by
    have k (a) (f : ℝ → ℝ) (c : Continuous f) : J a h f = (∫ t in 0..a+h, f t) - ∫ t in 0..a, f t := (intervalIntegral.integral_interval_sub_left (c.intervalIntegrable _ _) (c.intervalIntegrable _ _)).symm
    simp only [fun x => k y (fun y => u (mk3 d x y z)) (by fun_prop)]
    --> ⊢ Fa u d x y h z = J x h fun x => (∫ (y : ℝ) in 0..y + h, u (mk3 d x y z)) - ∫ (y : ℝ) in 0..y, u (mk3 d x y z)
    rw [Jsub, k, k]; simp only [Fa, Pr]; ring
    --> ⊢ Continuous fun x => ∫ (y : ℝ) in 0..y, u (mk3 d x y z)
    all_goals fun_prop
  have A := Jle (a (d+1)) p fun x => Jle (a (d+2)) p fun y => flux1 (a d) p (dz x y) v w
  --> A : (J (a (d + 1)) h fun x => J (a (d + 2)) h fun y => (2 * w * u (mk3 d x y (a d + h)) - 2 * v * u (mk3 d x y (a d)) - 2 * (w - v) / h * J (a d) h fun z => u (mk3 d x y z)) - h * (v ^ 2 + w ^ 2) / 2) ≤ J (a (d + 1)) h fun x => J (a (d + 2)) h fun y => J (a d) h fun t => u0 (mk3 d x y t) ^ 2
  simp (disch := fun_prop) only [Jsub, Jmul, Jk] at A
  --> A : (((2 * w * J (a (d + 1)) h fun t => J (a (d + 2)) h fun t_1 => u (mk3 d t t_1 (a d + h))) - 2 * v * J (a (d + 1)) h fun t => J (a (d + 2)) h fun t_1 => u (mk3 d t t_1 (a d))) - 2 * (w - v) / h * J (a (d + 1)) h fun t => J (a (d + 2)) h fun t_1 => J (a d) h fun z => u (mk3 d t t_1 z)) - h * (h * (h * (v ^ 2 + w ^ 2) / 2)) ≤ …
  simp (disch := fun_prop) only [cubeJ a p d, e]
  --> ⊢ (((2 * w * J (a (d + 1)) h fun x => J (a (d + 2)) h fun y => u (mk3 d x y (a d + h))) - 2 * v * J (a (d + 1)) h fun x => J (a (d + 2)) h fun y => u (mk3 d x y (a d))) - 2 * (w - v) / h * J (a (d + 1)) h fun x => J (a (d + 2)) h fun y => J (a d) h fun z => u (mk3 d x y z)) - h ^ 3 * (v ^ 2 + w ^ 2) / 2 ≤ J (a (d + 1)) h fun x => J (a (d + 2)) h fun y => J (a d) h fun z => u0 (mk3 d x y z) ^ 2
  linarith
omit s
lemma cube1 (c : ℝ) : ∫ x in cube a h, c = h^3*c := by rw [cubeJ a p 0 continuous_const]; simp only [Jk]; /-> ⊢ h * (h * (h * c)) = h ^ 3 * c -/ ring
lemma cubeG {b} (q : 0 < b) (P : Space) : ∫ x in cube a h, G b P x = ∏ d, m1 b (a d - P d) h := by
  have k (a P) : J a h (fun x => exp (-b*(x-P)^2)) = m1 b (a-P) h := by
    rw [J, intervalIntegral.integral_comp_sub_right (fun x => exp (-b*x^2)), ← intervalIntegral.integral_interval_sub_left (a := 0) (Continuous.intervalIntegrable (by fun_prop) _ _) (Continuous.intervalIntegrable (by fun_prop) _ _)]
    --> ⊢ (∫ (x : ℝ) in 0..a + h - P, exp (-b * x ^ 2)) - ∫ (x : ℝ) in 0..a - P, exp (-b * x ^ 2) = m1 b (a - P) h
    simp only [m1, erf, erfi, Real.sq_sqrt q.le, add_sub_right_comm a]; /-> ⊢ (∫ (x : ℝ) in 0..a - P + h, exp (-b * x ^ 2)) - … = √Real.pi / 2 / √b * (2 / √Real.pi * (√b * ∫ (x : ℝ) in 0..a - P + h, exp (-b * x ^ 2)) - 2 / √Real.pi * (√b * ∫ (x : ℝ) in 0..a - P, exp (-b * x ^ 2))) -/ field_simp
  have e (x y z) : G b P (mk3 0 x y z) = exp (-b*(x-P 1)^2) * (exp (-b*(y-P 2)^2) * exp (-b*(z-P 0)^2)) := by
    simp [Gprod, Fin.prod_univ_three, mk3, eea]; /-> ⊢ exp (-(b * (z - P.ofLp 0) ^ 2)) * exp (-(b * (x - P.ofLp 1) ^ 2)) * exp (-(b * (y - P.ofLp 2) ^ 2)) = exp (-(b * (x - P.ofLp 1) ^ 2)) * (exp (-(b * (y - P.ofLp 2) ^ 2)) * exp (-(b * (z - P.ofLp 0) ^ 2))) -/ ring
  rw [cubeJ a p 0 (Gc _ _)]
  --> ⊢ (J (a (0 + 1)) h fun x => J (a (0 + 2)) h fun y => J (a 0) h fun z => G b P (mk3 0 x y z)) = ∏ d, m1 b (a d - P.ofLp d) h
  simp only [← k, e, J, intervalIntegral.integral_const_mul, intervalIntegral.integral_mul_const, Fin.prod_univ_three, zero_add]; /-> ⊢ (∫ (x : ℝ) in a 1..a 1 + h, exp (-b * (x - P.ofLp 1) ^ 2)) * ((∫ (x : ℝ) in a 2..a 2 + h, exp (-b * (x - P.ofLp 2) ^ 2)) * ∫ (x : ℝ) in a 0..a 0 + h, exp (-b * (x - P.ofLp 0) ^ 2)) = ((∫ (x : ℝ) in a 0..a 0 + h, exp (-b * (x - P.ofLp 0) ^ 2)) * ∫ (x : ℝ) in a 1..a 1 + h, exp (-b * (x - P.ofLp 1) ^ 2)) * ∫ (x : ℝ) in a 2..a 2 + h, exp (-b * (x - P.ofLp 2) ^ 2) -/ ring
end

end
section
lemma canc {ι κ : Type} [DecidableEq κ] (s : Finset ι) (key : ι → κ) (w : ι → ℕ) (f : κ → ℝ) (h : ∀ i ∈ s, f (key i) = 0 ∨ ∑ j ∈ s, (if key j = key i then w j else 1) = s.card) : ∑ i ∈ s, ((w i:ℝ) - 1) * f (key i) = 0 := by
  rw [← sum_fiberwise_of_maps_to (fun i k => mem_image_of_mem key k)]
  --> ⊢ ∑ j ∈ image key s, ∑ i ∈ s with key i = j, (↑(w i) - 1) * f (key i) = 0
  refine sum_eq_zero fun y k => ?_
  --> y : κ;  k : y ∈ image key s  ⊢ ∑ i ∈ s with key i = y, (↑(w i) - 1) * f (key i) = 0
  obtain ⟨i, m, rfl⟩ := mem_image.1 k
  --> i : ι;  m : i ∈ s;  k : key i ∈ image key s
  --> ⊢ ∑ i ∈ s with key i = key i, (↑(w i) - 1) * f (key i) = 0
  trans ((∑ j ∈ s, (if key j = key i then w j else 1) : ℕ) - ∑ j ∈ s, (1:ℝ)) * f (key i)
  --> ⊢ … = (↑(∑ j ∈ s, if key j = key i then w j else 1) - ∑ j ∈ s, 1) * f (key i)
  · rw [Nat.cast_sum, ← sum_sub_distrib, sum_mul, sum_filter]; refine sum_congr rfl fun j _ => ?_
    --> j : ι;  x✝ : j ∈ s
    --> ⊢ (if key j = key i then (↑(w j) - 1) * f (key j) else 0) = (↑(if key j = key i then w j else 1) - 1) * f (key i)
    split_ifs with e <;> simp [e]
  --> ⊢ (↑(∑ j ∈ s, if key j = key i then w j else 1) - ∑ j ∈ s, 1) * f (key i) = 0
  rcases h i m with e | e <;> rw [e] <;> simp
def Cb (i : ℕ) := cube (fun d => lo i d) (hh i)
def Ce (i : ℕ) := if i < nN then Cb i else (Cb nN)ᶜ
def CI (i : ℕ) (f : Space → ℝ) := ∫ x in Ce i, f x
lemma Cem (i) : MeasurableSet (Ce i) := by unfold Ce; split_ifs; /-> h✝ : i < nN  ⊢ MeasurableSet (Cb i) -/ exacts [cubem _ _, (cubem _ _).compl]
lemma CIe {i} (h : i < nN) (f) : CI i f = ∫ x in cube (fun d => lo i d) (hh i), f x := by rw [CI, Ce, if_pos h, Cb]
def cr (n : ℕ) : ℝ := n/512-64
lemma crn (d i c) : cr (cn d i c) = lo i d + (c/2^d%2 : ℕ) * hh i := by simp only [cr, cn, lo, hh, Nat.cast_add, Nat.cast_mul]; /-> ⊢ (↑(cu i d) + ↑(c / 2 ^ d % 2) * ↑(cu i 3)) / 512 - 64 = ↑(cu i d) / 512 - 64 + ↑(c / 2 ^ d % 2) * (↑(cu i 3) / 512) -/ ring
def mm (u : Space → ℝ) (i : ℕ) := CI i u / hh i^3
def Dv (m : ℕ → ℝ) (e : ℕ) := ∑ i ∈ range nN, m i * DD e i
section
variable (F : Facts)
include F
lemma hh0 {i} (h : i < nN+1) : 0 < hh i := by have := F.1.1 i h; unfold hh; /-> this : 0 < cu i 3  ⊢ 0 < ↑(cu i 3) / 512 -/ positivity
lemma hh1 {i} (h : i < nN) : 0 < hh i := hh0 F (by omega)
lemma cover (x : Space) : ∑ i ∈ range (nN+1), (Ce i).indicator (fun _ => (1:ℝ)) x = 1 := by
  let H (d : Fin 3) (t : ℝ) : ℝ := if x d ≤ t then 1 else 0
  have k (i) (h : i < nN+1) : (Cb i).indicator (fun _ => (1:ℝ)) x = ∑ c ∈ range 8, ((sg c:ℝ)-1) * (H 0 (cr (cn 0 i c)) * H 1 (cr (cn 1 i c)) * H 2 (cr (cn 2 i c))) := by
    have p := hh0 F h
    --> p : 0 < hh i
    have e (d : Fin 3) : H d (lo i d + hh i) - H d (lo i d) = if x d ∈ Set.Ioc (lo i d) (lo i d + hh i) then 1 else 0 := by
      simp only [H, Set.mem_Ioc]; /-> ⊢ ((if x.ofLp d ≤ lo i ↑d + hh i then 1 else 0) - if x.ofLp d ≤ lo i ↑d then 1 else 0) = if lo i ↑d < x.ofLp d ∧ x.ofLp d ≤ lo i ↑d + hh i then 1 else 0 -/ grind
    trans ∏ d : Fin 3, (H d (lo i d + hh i) - H d (lo i d))
    --> ⊢ (Cb i).indicator (fun x => 1) x = ∏ d, (H d (lo i ↑d + hh i) - H d (lo i ↑d))
    · simp only [e, Fintype.prod_boole, Set.indicator_apply, Cb, cube, Set.mem_setOf_eq]
      --> ⊢ (if ∀ (d : Fin 3), x.ofLp d ∈ Set.Ioc (lo i ↑d) (lo i ↑d + hh i) then 1 else 0) = if ∀ (i_1 : Fin 3), x.ofLp i_1 ∈ Set.Ioc (lo i ↑i_1) (lo i ↑i_1 + hh i) then 1 else 0
      all_goals congr
    --> ⊢ ∏ d, (H d (lo i ↑d + hh i) - H d (lo i ↑d)) = …
    · simp [sum_range_succ, crn, sg, Fin.prod_univ_three]; ring
  --> k : ∀ i < nN + 1, (Cb i).indicator (fun x => 1) x = ∑ c ∈ range 8, (↑(sg c) - 1) * (H 0 (cr (cn 0 i c)) * H 1 (cr (cn 1 i c)) * H 2 (cr (cn 2 i c)))
  have := canc (range (nN+1) ×ˢ range 8) (fun p => (cn 0 p.1 p.2, cn 1 p.1 p.2, cn 2 p.1 p.2)) (fun p => if p.1 < nN then sg p.2 else 2 - sg p.2) (fun q => H 0 (cr q.1) * H 1 (cr q.2.1) * H 2 (cr q.2.2)) fun p h => by
    --> p : ℕ × ℕ;  h : p ∈ range (nN + 1) ×ˢ range 8
    --> ⊢ H 0 (cr (cn 0 p.1 p.2, cn 1 p.1 p.2, cn 2 p.1 p.2).1) * H 1 (cr (cn 0 p.1 p.2, cn 1 p.1 p.2, cn 2 p.1 p.2).2.1) * H 2 (cr (cn 0 p.1 p.2, cn 1 p.1 p.2, cn 2 p.1 p.2).2.2) = 0 ∨ (∑ j ∈ range (nN + 1) ×ˢ range 8, if (cn 0 j.1 j.2, cn 1 j.1 j.2, cn 2 j.1 j.2) = (cn 0 p.1 p.2, cn 1 p.1 p.2, cn 2 p.1 p.2) then if j.1 < nN then sg j.2 else 2 - sg j.2 else 1) = #(range (nN + 1) ×ˢ range 8)
    simp only [mem_product, mem_range] at h
    --> h : p.1 < nN + 1 ∧ p.2 < 8
    right; /-> ⊢ (∑ j ∈ range (nN + 1) ×ˢ range 8, if (cn 0 j.1 j.2, cn 1 j.1 j.2, cn 2 j.1 j.2) = (cn 0 p.1 p.2, cn 1 p.1 p.2, cn 2 p.1 p.2) then if j.1 < nN then sg j.2 else 2 - sg j.2 else 1) = #(range (nN + 1) ×ˢ range 8) -/ simpa only [sum_product, Prod.mk.injEq, card_product, card_range] using F.2.1 _ h.1 _ h.2
  --> this : ∑ i ∈ range (nN + 1) ×ˢ range 8, (↑(if i.1 < nN then sg i.2 else 2 - sg i.2) - 1) * (H 0 (cr (cn 0 i.1 i.2, cn 1 i.1 i.2, cn 2 i.1 i.2).1) * H 1 (cr (cn 0 i.1 i.2, cn 1 i.1 i.2, cn 2 i.1 i.2).2.1) * H 2 (cr (cn 0 i.1 i.2, cn 1 i.1 i.2, cn 2 i.1 i.2).2.2)) = 0
  rw [sum_product] at this
  --> this : ∑ x ∈ range (nN + 1), ∑ y ∈ range 8, (↑(if (x, y).1 < nN then sg (x, y).2 else 2 - sg (x, y).2) - 1) * (H 0 (cr (cn 0 (x, y).1 (x, y).2, cn 1 (x, y).1 (x, y).2, cn 2 (x, y).1 (x, y).2).1) * H 1 (cr (cn 0 (x, y).1 (x, y).2, cn 1 (x, y).1 (x, y).2, cn 2 (x, y).1 (x, y).2).2.1) * H 2 (cr (cn 0 (x, y).1 (x, y).2, cn 1 (x, y).1 (x, y).2, cn 2 (x, y).1 (x, y).2).2.2)) = 0
  rw [sum_range_succ] at this ⊢
  --> this : ∑ x ∈ range nN, … + ∑ y ∈ range 8, (↑(if (nN, y).1 < nN then sg (nN, y).2 else 2 - sg (nN, y).2) - 1) * (H 0 (cr (cn 0 (nN, y).1 (nN, y).2, cn 1 (nN, y).1 (nN, y).2, cn 2 (nN, y).1 (nN, y).2).1) * H 1 (cr (cn 0 (nN, y).1 (nN, y).2, cn 1 (nN, y).1 (nN, y).2, cn 2 (nN, y).1 (nN, y).2).2.1) * H 2 (cr (cn 0 (nN, y).1 (nN, y).2, cn 1 (nN, y).1 (nN, y).2, cn 2 (nN, y).1 (nN, y).2).2.2)) = 0
  --> ⊢ ∑ x_1 ∈ range nN, (Ce x_1).indicator (fun x => 1) x + (Ce nN).indicator (fun x => 1) x = 1
  rw [sc (g := fun i => (Ce i).indicator (fun _ => (1:ℝ)) x) fun i h => by simp only [Ce, if_pos h, k i (by omega)]] at this
  --> this : ∑ i ∈ range nN, (Ce i).indicator (fun x => 1) x + … = 0
  have e (c) : ((2 - sg c : ℕ):ℝ) - 1 = -((sg c:ℝ)-1) := by rw [Nat.cast_sub (by unfold sg; omega)]; push_cast; /-> ⊢ 2 - ↑(sg c) - 1 = -(↑(sg c) - 1) -/ ring
  simp only [lt_irrefl, if_false, e, neg_mul, sum_neg_distrib, ← k nN (by omega)] at this
  --> this : ∑ i ∈ range nN, (Ce i).indicator (fun x => 1) x + -(Cb nN).indicator (fun x => 1) x = 0
  rw [show Ce nN = (Cb nN)ᶜ by simp [Ce], Set.indicator_compl, Pi.sub_apply]; /-> ⊢ ∑ x_1 ∈ range nN, (Ce x_1).indicator (fun x => 1) x + (1 - (Cb nN).indicator (fun x => 1) x) = 1 -/ linarith
lemma excell (x : Space) : ∃ i < nN+1, x ∈ Ce i := by
  by_contra! h
  --> h : ∀ i < nN + 1, x ∉ Ce i  ⊢ False
  have := cover F x
  --> this : ∑ i ∈ range (nN + 1), (Ce i).indicator (fun x => 1) x = 1
  rw [sum_eq_zero fun i k => Set.indicator_of_notMem (h i (mem_range.1 k)) _] at this; /-> this : 0 = 1 -/ simp at this
lemma cells {f a} (h : HI f a) : ∑ i ∈ range nN, CI i f + CI nN f = a := by
  rw [← sum_range_succ (CI · f), ← h.2]
  --> ⊢ ∑ x ∈ range (nN + 1), CI x f = ∫ (x : Space), f x
  refine ((HI.rs fun i _ => ⟨h.1.indicator (Cem i), integral_indicator (Cem i)⟩).to (fun x => ?_) rfl).2.symm
  --> x : Space  ⊢ f x = ∑ i ∈ range (nN + 1), (Ce i).indicator f x
  rw [← one_mul (f x), ← cover F x, sum_mul]; /-> ⊢ ∑ i ∈ range (nN + 1), (Ce i).indicator (fun x => 1) x * f x = ∑ i ∈ range (nN + 1), (Ce i).indicator f x -/ exact sc fun i _ => by by_cases k : x ∈ Ce i <;> simp [k]
lemma cellk {u} (h : Nice ee u) : ∑ i ∈ range nN, ∑ d, CI i (fun x => D u (ee d) x^2) ≤ Kn ee u u := by
  rw [sum_comm]; refine sum_le_sum fun d _ => ?_
  --> d : Fin 3;  x✝ : d ∈ univ
  --> ⊢ (∑ x ∈ range nN, CI x fun x => D u (ee d) x ^ 2) ≤ ip (D u (ee d)) (D u (ee d))
  rw [← cells F (h.d d).sq]; /-> ⊢ … ≤ (∑ i ∈ range nN, CI i fun x => D u (ee d) x ^ 2) + CI nN fun x => D u (ee d) x ^ 2 -/ exact le_add_of_nonneg_right (integral_nonneg fun _ => sq_nonneg _)
lemma cdist {i x A} (h : x ∈ Ce i) : cd i A ≤ ‖x - RR A‖^2 := by
  unfold cd; unfold Ce at h; split_ifs at h ⊢
  --> h✝ : i < nN;  h : x ∈ Cb i
  --> ⊢ ∑ d ∈ range 3, max 0 (max (lo i d - Rn A d) (Rn A d - lo i d - hh i)) ^ 2 ≤ ‖x - RR A‖ ^ 2
  · have k (d : Fin 3) : max 0 (max (lo i d - Rn A d) (Rn A d - lo i d - hh i))^2 ≤ (x - RR A) d^2 := by
      rw [← sq_abs ((x - RR A) d)]; gcongr
      --> ⊢ max 0 (max (lo i ↑d - Rn A ↑d) (Rn A ↑d - lo i ↑d - hh i)) ≤ |(x - RR A).ofLp d|
      have := h d
      --> this : x.ofLp d ∈ Set.Ioc ((fun d => lo i ↑d) d) ((fun d => lo i ↑d) d + hh i)
      change _ ≤ |x d - Rn A d|
      --> ⊢ max 0 (max (lo i ↑d - Rn A ↑d) (Rn A ↑d - lo i ↑d - hh i)) ≤ |x.ofLp d - Rn A ↑d|
      refine max_le (abs_nonneg _) (max_le ?_ ?_) <;> linarith [this.1, this.2, le_abs_self (x d - Rn A d), neg_le_abs (x d - Rn A d)]
    rw [sum_range, ns, Fin.sum_univ_three]; /-> ⊢ max 0 (max (lo i ↑0 - Rn A ↑0) (Rn A ↑0 - lo i ↑0 - hh i)) ^ 2 + max 0 (max (lo i ↑1 - Rn A ↑1) (Rn A ↑1 - lo i ↑1 - hh i)) ^ 2 + max 0 (max (lo i ↑2 - Rn A ↑2) (Rn A ↑2 - lo i ↑2 - hh i)) ^ 2 ≤ (x - RR A).ofLp 0 ^ 2 + (x - RR A).ofLp 1 ^ 2 + (x - RR A).ofLp 2 ^ 2 -/ linarith [k 0, k 1, k 2]
  --> h✝ : ¬i < nN;  h : x ∈ (Cb nN)ᶜ  ⊢ 3000 ≤ ‖x - RR A‖ ^ 2
  · obtain ⟨d, h⟩ := not_forall.1 h
    --> d : Fin 3;  h : x.ofLp d ∉ Set.Ioc ((fun d => lo nN ↑d) d) ((fun d => lo nN ↑d) d + hh nN)
    refine le_trans ?_ (nsk _ d)
    --> ⊢ 3000 ≤ (x - RR A).ofLp d ^ 2
    change _ ≤ (x d - Rn A d)^2
    --> ⊢ 3000 ≤ (x.ofLp d - Rn A ↑d) ^ 2
    have b : Rn A d ∈ Set.Icc (-5) 5 := by unfold Rn; repeat' (first | (refine ite_mem.2 ⟨fun _ => ?_, fun _ => ?_⟩) | (split <;> skip) | norm_num)
    simp only [lo, hh, F.1.2.1, F.1.2.2 d d.2, Set.mem_Ioc, not_and_or, not_lt, not_le] at h
    --> h : x.ofLp d ≤ ↑0 / 512 - 64 ∨ ↑0 / 512 - 64 + ↑65536 / 512 < x.ofLp d
    push_cast at h
    --> h : x.ofLp d ≤ 0 / 512 - 64 ∨ 0 / 512 - 64 + 65536 / 512 < x.ofLp d
    rcases h with h | h <;> nlinarith [b.1, b.2]
lemma scat {i} (h : i < nN) (c f : ℕ → ℝ) : ∑ e ∈ range nE, f e * (∑ d ∈ range 3, ∑ s ∈ range 2, if ed i d s = e then c s else 0) = ∑ d ∈ range 3, ∑ s ∈ range 2, c s * f (ed i d s) := by
  simp only [mul_sum]; rw [sum_comm]; refine sc fun d a => ?_; rw [sum_comm]; refine sc fun s b => ?_
  --> d : ℕ;  a : d < 3;  s : ℕ;  b : s < 2
  --> ⊢ (∑ x ∈ range nE, f x * if ed i d s = x then c s else 0) = c s * f (ed i d s)
  simp [F.2.2.2.2.2.2.2.2.2.2.2.1.2.2.2.2.2.2 i h d a s b, mul_comm]
lemma faces (u) (f : ℕ → ℝ) (z : f 0 = 0) (d : Fin 3) : ∑ i ∈ range nN, (f (ed i d 1) * Fa u d (lo i (d+1 : Fin 3)) (lo i (d+2 : Fin 3)) (hh i) (lo i d + hh i) - f (ed i d 0) * Fa u d (lo i (d+1 : Fin 3)) (lo i (d+2 : Fin 3)) (hh i) (lo i d)) = 0 := by
  have := canc (range nN ×ˢ range 8) (fun p => (ce d p.1 p.2, fun k : Fin 3 => cn k p.1 p.2)) (fun p => sg p.2) (fun q => f q.1 * Pr u d (cr (q.2 (d+1))) (cr (q.2 (d+2))) (cr (q.2 d))) fun p h => by
    --> p : ℕ × ℕ;  h : p ∈ range nN ×ˢ range 8
    --> ⊢ f (ce (↑d) p.1 p.2, fun k => cn (↑k) p.1 p.2).1 * Pr u d (cr ((ce (↑d) p.1 p.2, fun k => cn (↑k) p.1 p.2).2 (d + 1))) (cr ((ce (↑d) p.1 p.2, fun k => cn (↑k) p.1 p.2).2 (d + 2))) (cr ((ce (↑d) p.1 p.2, fun k => cn (↑k) p.1 p.2).2 d)) = 0 ∨ (∑ j ∈ range nN ×ˢ range 8, if (ce (↑d) j.1 j.2, fun k => cn (↑k) j.1 j.2) = (ce (↑d) p.1 p.2, fun k => cn (↑k) p.1 p.2) then sg j.2 else 1) = #(range nN ×ˢ range 8)
    simp only [mem_product, mem_range] at h
    --> h : p.1 < nN ∧ p.2 < 8
    refine (F.2.2.1 _ h.1 _ h.2 d d.2).imp (fun e => by simp [e, z]) fun e => ?_
    --> e : (∑ j ∈ range nN, ∑ b ∈ range 8, if ce (↑d) j b = ce (↑d) p.1 p.2 ∧ cn 0 j b = cn 0 p.1 p.2 ∧ cn 1 j b = cn 1 p.1 p.2 ∧ cn 2 j b = cn 2 p.1 p.2 then sg b else 1) = nN * 8
    --> ⊢ (∑ j ∈ range nN ×ˢ range 8, if (ce (↑d) j.1 j.2, fun k => cn (↑k) j.1 j.2) = (ce (↑d) p.1 p.2, fun k => cn (↑k) p.1 p.2) then sg j.2 else 1) = #(range nN ×ˢ range 8)
    rw [sum_product, card_product, card_range, card_range, ← e]
    --> ⊢ (∑ x ∈ range nN, ∑ y ∈ range 8, if (ce ↑d (x, y).1 (x, y).2, fun k => cn ↑k (x, y).1 (x, y).2) = … then sg (x, y).2 else 1) = ∑ j ∈ range nN, ∑ b ∈ range 8, if ce (↑d) j b = ce (↑d) p.1 p.2 ∧ cn 0 j b = cn 0 p.1 p.2 ∧ cn 1 j b = cn 1 p.1 p.2 ∧ cn 2 j b = cn 2 p.1 p.2 then sg b else 1
    refine sum_congr rfl fun _ _ => sum_congr rfl fun _ _ => if_congr ?_ rfl rfl
    --> x✝³ : ℕ;  x✝² : x✝³ ∈ range nN;  x✝¹ : ℕ;  x✝ : x✝¹ ∈ range 8
    --> ⊢ (ce ↑d (x✝³, x✝¹).1 (x✝³, x✝¹).2, fun k => cn ↑k (x✝³, x✝¹).1 (x✝³, x✝¹).2) = … ↔ ce (↑d) x✝³ x✝¹ = ce (↑d) p.1 p.2 ∧ cn 0 x✝³ x✝¹ = cn 0 p.1 p.2 ∧ cn 1 x✝³ x✝¹ = cn 1 p.1 p.2 ∧ cn 2 x✝³ x✝¹ = cn 2 p.1 p.2
    simp [funext_iff, Fin.forall_fin_succ]
  --> this : ∑ i ∈ range nN ×ˢ range 8, (↑(sg i.2) - 1) * (f (ce (↑d) i.1 i.2, fun k => cn (↑k) i.1 i.2).1 * Pr u d (cr ((ce (↑d) i.1 i.2, fun k => cn (↑k) i.1 i.2).2 (d + 1))) (cr ((ce (↑d) i.1 i.2, fun k => cn (↑k) i.1 i.2).2 (d + 2))) (cr ((ce (↑d) i.1 i.2, fun k => cn (↑k) i.1 i.2).2 d))) = 0
  rw [sum_product] at this; refine (sc fun i _ => ?_).trans this
  --> this : ∑ x ∈ range nN, ∑ y ∈ range 8, (↑(sg (x, y).2) - 1) * (f (ce ↑d (x, y).1 (x, y).2, fun k => cn ↑k (x, y).1 (x, y).2).1 * Pr u d (cr ((ce ↑d (x, y).1 (x, y).2, fun k => cn ↑k (x, y).1 (x, y).2).2 (d + 1))) (cr ((ce ↑d (x, y).1 (x, y).2, fun k => cn ↑k (x, y).1 (x, y).2).2 (d + 2))) (cr ((ce ↑d (x, y).1 (x, y).2, fun k => cn ↑k (x, y).1 (x, y).2).2 d))) = 0
  --> i : ℕ;  x✝ : i < nN
  --> ⊢ … - … = ∑ y ∈ range 8, (↑(sg (i, y).2) - 1) * (f (ce ↑d (i, y).1 (i, y).2, fun k => cn ↑k (i, y).1 (i, y).2).1 * Pr u d (cr ((ce ↑d (i, y).1 (i, y).2, fun k => cn ↑k (i, y).1 (i, y).2).2 (d + 1))) (cr ((ce ↑d (i, y).1 (i, y).2, fun k => cn ↑k (i, y).1 (i, y).2).2 (d + 2))) (cr ((ce ↑d (i, y).1 (i, y).2, fun k => cn ↑k (i, y).1 (i, y).2).2 d)))
  fin_cases d <;> simp [sum_range_succ, crn, sg, ce, Fa] <;> ring
lemma graph {u} (n : Nice ee u) : ∑ e ∈ range nE, om e * Dv (mm u) e^2 ≤ Kn ee u u := by
  refine le_trans ?_ (cellk F n)
  --> ⊢ ∑ e ∈ range nE, om e * Dv (mm u) e ^ 2 ≤ ∑ i ∈ range nN, ∑ d, CI i fun x => D u (ee d) x ^ 2
  let f (e) := -(om e * Dv (mm u) e)
  have Z := sum_eq_zero (s := univ) fun d _ => faces F u f (by simp [f, om]) d
  --> Z : ∑ x, ∑ i ∈ range nN, (f (ed i (↑x) 1) * Fa u x (lo i ↑(x + 1)) (lo i ↑(x + 2)) (hh i) (lo i ↑x + hh i) - f (ed i (↑x) 0) * Fa u x (lo i ↑(x + 1)) (lo i ↑(x + 2)) (hh i) (lo i ↑x)) = 0
  rw [sum_comm] at Z
  --> Z : ∑ y ∈ range nN, ∑ x, (f (ed y (↑x) 1) * Fa u x (lo y ↑(x + 1)) (lo y ↑(x + 2)) (hh y) (lo y ↑x + hh y) - f (ed y (↑x) 0) * Fa u x (lo y ↑(x + 1)) (lo y ↑(x + 2)) (hh y) (lo y ↑x)) = 0
  have e : ∑ e ∈ range nE, om e * Dv (mm u) e^2 = ∑ i ∈ range nN, (-2*mm u i * ∑ e ∈ range nE, f e * DD e i - ∑ e ∈ range nE, f e^2 * ∑ d ∈ range 3, ∑ s ∈ range 2, if ed i d s = e then hh i^3/2 else 0) := by
    trans ∑ e ∈ range nE, (-2*f e * Dv (mm u) e - f e^2 * ME e)
    --> ⊢ ∑ e ∈ range nE, om e * Dv (mm u) e ^ 2 = ∑ e ∈ range nE, (-2 * f e * Dv (mm u) e - f e ^ 2 * ME e)
    · refine sc fun e _ => ?_; simp only [f, om]; split_ifs; /-> e : ℕ;  x✝ : e < nE;  h✝ : e = 0  ⊢ 0 * Dv (mm u) e ^ 2 = -2 * -(0 * Dv (mm u) e) * Dv (mm u) e - (-(0 * Dv (mm u) e)) ^ 2 * ME e -/ simp
      --> e : ℕ;  x✝ : e < nE;  h✝ : ¬e = 0
      --> ⊢ 1 / ME e * Dv (mm u) e ^ 2 = -2 * -(1 / ME e * Dv (mm u) e) * Dv (mm u) e - (-(1 / ME e * Dv (mm u) e)) ^ 2 * ME e
      by_cases k : ME e = 0; simp [k]; field_simp; /-> k : ¬ME e = 0  ⊢ Dv (mm u) e ^ 2 = Dv (mm u) e ^ 2 * (2 - 1) -/ ring
    --> ⊢ ∑ e ∈ range nE, (-2 * f e * Dv (mm u) e - f e ^ 2 * ME e) = …
    simp only [Dv, ME, mul_sum (range nN), mul_sum (range nE), ← sum_sub_distrib]
    --> ⊢ ∑ x ∈ range nE, ∑ x_1 ∈ range nN, (-2 * f x * (mm u x_1 * DD x x_1) - f x ^ 2 * ∑ d ∈ range 3, ∑ s ∈ range 2, if ed x_1 d s = x then hh x_1 ^ 3 / 2 else 0) = ∑ x ∈ range nN, ∑ x_1 ∈ range nE, (-2 * mm u x * (f x_1 * DD x_1 x) - f x_1 ^ 2 * ∑ d ∈ range 3, ∑ s ∈ range 2, if ed x d s = x_1 then hh x ^ 3 / 2 else 0)
    rw [sum_comm]; /-> ⊢ ∑ y ∈ range nN, ∑ x ∈ range nE, (-2 * f x * (mm u y * DD x y) - f x ^ 2 * ∑ d ∈ range 3, ∑ s ∈ range 2, if ed y d s = x then hh y ^ 3 / 2 else 0) = … -/ exact sc fun _ _ => sc fun _ _ => by ring
  have Z2 := congrArg (2 * ·) Z
  --> Z2 : 2 * ∑ y ∈ range nN, ∑ x, (f (ed y (↑x) 1) * Fa u x (lo y ↑(x + 1)) (lo y ↑(x + 2)) (hh y) (lo y ↑x + hh y) - f (ed y (↑x) 0) * Fa u x (lo y ↑(x + 1)) (lo y ↑(x + 2)) (hh y) (lo y ↑x)) = 2 * 0
  simp only [mul_zero, mul_sum (range nN)] at Z2
  --> Z2 : ∑ i ∈ range nN, 2 * ∑ x, (f (ed i (↑x) 1) * Fa u x (lo i ↑(x + 1)) (lo i ↑(x + 2)) (hh i) (lo i ↑x + hh i) - f (ed i (↑x) 0) * Fa u x (lo i ↑(x + 1)) (lo i ↑(x + 2)) (hh i) (lo i ↑x)) = 0
  rw [e]; refine (le_add_of_nonneg_right Z2.ge).trans ?_
  --> ⊢ ∑ i ∈ range nN, (-2 * mm u i * ∑ e ∈ range nE, f e * DD e i - ∑ e ∈ range nE, f e ^ 2 * ∑ d ∈ range 3, ∑ s ∈ range 2, if ed i d s = e then hh i ^ 3 / 2 else 0) + ∑ i ∈ range nN, 2 * ∑ x, (f (ed i (↑x) 1) * Fa u x (lo i ↑(x + 1)) (lo i ↑(x + 2)) (hh i) (lo i ↑x + hh i) - f (ed i (↑x) 0) * Fa u x (lo i ↑(x + 1)) (lo i ↑(x + 2)) (hh i) (lo i ↑x)) ≤ …
  rw [← sum_add_distrib]; refine sl fun i h => ?_
  --> i : ℕ;  h : i < nN  ⊢ … + … ≤ ∑ d, CI i fun x => D u (ee d) x ^ 2
  simp only [DD]; rw [scat F h, scat F h]
  --> ⊢ -2 * mm u i * ∑ d ∈ range 3, ∑ s ∈ range 2, ds i s * f (ed i d s) - ∑ d ∈ range 3, ∑ s ∈ range 2, hh i ^ 3 / 2 * f (ed i d s) ^ 2 + … ≤ ∑ d, CI i fun x => D u (ee d) x ^ 2
  simp only [sum_range (n := 3)]
  --> ⊢ -2 * mm u i * ∑ i_1, ∑ s ∈ range 2, ds i s * f (ed i (↑i_1) s) - ∑ i_1, ∑ s ∈ range 2, hh i ^ 3 / 2 * f (ed i (↑i_1) s) ^ 2 + … ≤ ∑ d, CI i fun x => D u (ee d) x ^ 2
  rw [mul_sum, mul_sum, ← sum_sub_distrib, ← sum_add_distrib]
  --> ⊢ ∑ x, (-2 * mm u i * ∑ s ∈ range 2, ds i s * f (ed i (↑x) s) - ∑ s ∈ range 2, hh i ^ 3 / 2 * f (ed i (↑x) s) ^ 2 + 2 * …) ≤ ∑ d, CI i fun x => D u (ee d) x ^ 2
  have p := hh1 F h
  --> p : 0 < hh i
  refine sum_le_sum fun d _ => ?_
  --> d : Fin 3;  x✝ : d ∈ univ
  --> ⊢ -2 * mm u i * ∑ s ∈ range 2, ds i s * f (ed i (↑d) s) - ∑ s ∈ range 2, hh i ^ 3 / 2 * f (ed i (↑d) s) ^ 2 + 2 * (f (ed i (↑d) 1) * Fa u d (lo i ↑(d + 1)) (lo i ↑(d + 2)) (hh i) (lo i ↑d + hh i) - f (ed i (↑d) 0) * Fa u d (lo i ↑(d + 1)) (lo i ↑(d + 2)) (hh i) (lo i ↑d)) ≤ CI i fun x => D u (ee d) x ^ 2
  rw [mm, CIe h, CIe h]
  --> ⊢ -2 * ((∫ (x : Space) in cube (fun d => lo i ↑d) (hh i), u x) / hh i ^ 3) * … - … + … ≤ ∫ (x : Space) in cube (fun d => lo i ↑d) (hh i), D u (ee d) x ^ 2
  refine le_trans (le_of_eq ?_) (flux3 (fun d => lo i d) p n.s d (f (ed i d 0)) (f (ed i d 1)))
  --> ⊢ … = (2 * f (ed i (↑d) 1) * Fa u d (lo i ↑(d + 1)) (lo i ↑(d + 2)) (hh i) (lo i ↑d + hh i) - 2 * f (ed i (↑d) 0) * Fa u d (lo i ↑(d + 1)) (lo i ↑(d + 2)) (hh i) (lo i ↑d) - 2 * (f (ed i (↑d) 1) - f (ed i (↑d) 0)) / hh i * ∫ (x : Space) in cube (fun d => lo i ↑d) (hh i), u x) - hh i ^ 3 * (f (ed i (↑d) 0) ^ 2 + f (ed i (↑d) 1) ^ 2) / 2
  simp only [sum_range_succ, sum_range_zero, ds]; push_cast; field_simp; ring
end

end
section
lemma tay6 {x : ℝ} (h : 0 ≤ x) : |exp (-x) - ∑ o ∈ range 6, (-x)^o/o.factorial| ≤ x^6/720 := by
  rcases h.eq_or_lt with rfl | h
  --> h : 0 ≤ 0  ⊢ |exp (-0) - ∑ o ∈ range 6, (-0) ^ o / ↑o.factorial| ≤ 0 ^ 6 / 720
  · simp [sum_range_succ]
  --> h : 0 < x
  have c : ContDiff ℝ ⊤ fun s => exp (-1*s) := by fun_prop
  obtain ⟨y, m, e⟩ := taylor_mean_remainder_lagrange_iteratedDeriv (n := 5) h.ne (c.of_le le_top).contDiffOn
  --> y : ℝ;  m : y ∈ Set.uIoo 0 x
  --> e : exp (-1 * x) - taylorWithinEval (fun s => exp (-1 * s)) 5 (Set.uIcc 0 x) 0 x = iteratedDeriv (5 + 1) (fun s => exp (-1 * s)) y * (x - 0) ^ (5 + 1) / ↑(5 + 1).factorial
  simp only [taylor_within_apply, fun n => iteratedDerivWithin_eq_iteratedDeriv (n := n) (uniqueDiffOn_uIcc h.ne) (c.of_le le_top).contDiffAt Set.left_mem_uIcc, iteratedDeriv_exp_const_mul] at e
  --> e : exp (-1 * x) - ∑ x_1 ∈ range (5 + 1), ((↑x_1.factorial)⁻¹ * (x - 0) ^ x_1) • ((-1) ^ x_1 * exp (-1 * 0)) = (-1) ^ (5 + 1) * exp (-1 * y) * (x - 0) ^ (5 + 1) / ↑(5 + 1).factorial
  have y0 : 0 < y := by rw [Set.uIoo_of_le h.le] at m; /-> m : y ∈ Set.Ioo 0 x -/ exact m.1
  have a := mul_le_mul_of_nonneg_right (Real.exp_le_one_iff.2 (by linarith : -y ≤ 0)) (pow_pos h 6).le
  --> a : exp (-y) * x ^ 6 ≤ 1 * x ^ 6
  have b := mul_pos (exp_pos (-y)) (pow_pos h 6)
  --> b : 0 < exp (-y) * x ^ 6
  norm_num [sum_range_succ, Nat.factorial] at e ⊢
  --> e : exp (-x) - (1 + -x + 1 / 2 * x ^ 2 + -(1 / 6 * x ^ 3) + 1 / 24 * x ^ 4 + -(1 / 120 * x ^ 5)) = exp (-y) * x ^ 6 / 720
  --> ⊢ |exp (-x) - (1 + -x + x ^ 2 / 2 + (-x) ^ 3 / 6 + x ^ 4 / 24 + (-x) ^ 5 / 120)| ≤ x ^ 6 / 720
  rw [abs_le]; /-> ⊢ -(x ^ 6 / 720) ≤ … ∧ exp (-x) - (1 + -x + x ^ 2 / 2 + (-x) ^ 3 / 6 + x ^ 4 / 24 + (-x) ^ 5 / 120) ≤ x ^ 6 / 720 -/ constructor <;> linarith
structure At (k : ℕ) (s δ : ℝ) : Prop where
  d0 : 0 ≤ δ
  d1 : δ ≤ 1
  l : ss k ≤ s
  c : (k < nK ∧ s < ss (k+1) ∧ s = ss k + δ * sh k) ∨ (k = nK ∧ δ = 0)
lemma At.k {k s δ} (h : At k s δ) : k < nK+1 := by rcases h.c with c | c <;> have := c.1 <;> omega
lemma exAt {j s} (h : j ≤ nK) : ss j ≤ s → ∃ k ≥ j, ∃ δ, At k s δ := by
  induction h using Nat.decreasingInduction with
  --> ⊢ ss nK ≤ s → ∃ k ≥ nK, ∃ δ, At k s δ
  | self => exact fun l => ⟨nK, le_rfl, 0, le_rfl, zero_le_one, l, .inr ⟨rfl, rfl⟩⟩
  | of_succ j h ih =>
    --> h : j < nK;  ih : ss (j + 1) ≤ s → ∃ k ≥ j + 1, ∃ δ, At k s δ
    intro l
    --> l : ss j ≤ s
    rcases le_or_gt (ss (j+1)) s with c | c
    --> c : ss (j + 1) ≤ s
    · obtain ⟨k, a, b⟩ := ih c; /-> k : ℕ;  a : k ≥ j + 1;  b : ∃ δ, At k s δ -/ exact ⟨k, by omega, b⟩
    --> c : s < ss (j + 1)
    have e : sh j = _ := if_pos h
    --> e : sh j = ss (j + 1) - ss j
    have p : 0 < sh j := by linarith
    exact ⟨j, le_rfl, (s - ss j)/sh j, div_nonneg (by linarith) p.le, (div_le_one p).2 (by linarith), l, .inl ⟨h, c, by field_simp; /-> ⊢ s = ss j + (s - ss j) -/ ring⟩⟩
lemma At.iv {k s δ} (h : At k s δ) (p : 0 < s) : iv k ≤ 1/s := by
  rcases h.c with c | c
  --> c : k < nK ∧ s < ss (k + 1) ∧ s = ss k + δ * sh k
  · rw [Numerics.iv, if_pos c.1]; gcongr; /-> ⊢ s ≤ ss (k + 1) -/ exact c.2.1.le
  --> c : k = nK ∧ δ = 0
  · simp [Numerics.iv, c.1, p.le]
def Tay (δ : ℝ) (T : ℕ → ℝ) (f : ℝ) := ∑ o ∈ range 6, T o * δ^o - T 6 ≤ f
lemma Tay.add {δ T U f g} (h : Tay δ T f) (k : Tay δ U g) : Tay δ (fun o => T o + U o) (f+g) := by
  simp only [Tay, add_mul, sum_add_distrib] at *; /-> h : ∑ o ∈ range 6, T o * δ ^ o - T 6 ≤ f;  k : ∑ o ∈ range 6, U o * δ ^ o - U 6 ≤ g  ⊢ ∑ x ∈ range 6, T x * δ ^ x + ∑ x ∈ range 6, U x * δ ^ x - (T 6 + U 6) ≤ f + g -/ linarith
lemma Tay.sum {δ n} {T : ℕ → ℕ → ℝ} {f : ℕ → ℝ} (h : ∀ i < n, Tay δ (T i) (f i)) : Tay δ (fun o => ∑ i ∈ range n, T i o) (∑ i ∈ range n, f i) := by
  refine le_trans ?_ (sl h); simp only [sum_mul, sum_sub_distrib]; /-> ⊢ ∑ x ∈ range 6, ∑ i ∈ range n, T i x * δ ^ x - ∑ i ∈ range n, T i 6 ≤ ∑ x ∈ range n, ∑ o ∈ range 6, T x o * δ ^ o - ∑ i ∈ range n, T i 6 -/ rw [sum_comm]
lemma At.lo {k s δ} (h : At k s δ) (T : ℕ → ℝ) : T 0 + ∑ o ∈ range 5, min (T (o+1)) 0 ≤ ∑ o ∈ range 6, T o * δ^o := by
  rw [sum_range_succ' _ 5, add_comm]; refine add_le_add (sl fun o _ => ?_) (by simp)
  --> o : ℕ;  x✝ : o < 5  ⊢ min (T (o + 1)) 0 ≤ T (o + 1) * δ ^ (o + 1)
  have := pow_nonneg h.d0 (o+1); have := pow_le_one₀ (n := o+1) h.d0 h.d1
  --> this✝ : 0 ≤ δ ^ (o + 1);  this : δ ^ (o + 1) ≤ 1
  nlinarith [min_le_left (T (o+1)) 0, min_le_right (T (o+1)) 0]
lemma At.t {k s δ a} (h : At k s δ) (p : 0 ≤ a) (c) : Tay δ (tm c a k) (c * exp (-a*s)) := by
  by_cases z : c = 0
  --> z : c = 0
  · simp [Tay, tm, z]
  --> z : ¬c = 0
  rcases h.c with ⟨l, m, e⟩ | ⟨l, rfl⟩
  --> l : k < nK;  m : s < ss (k + 1);  e : s = ss k + δ * sh k
  · have q : 0 ≤ sh k := by rw [sh, if_pos l]; /-> ⊢ 0 ≤ ss (k + 1) - ss k -/ linarith [h.l]
    have d0 := h.d0
    --> d0 : 0 ≤ δ
    have b := (tay6 (x := a*sh k*δ) (by positivity)).trans (by gcongr; exact h.d1 : _ ≤ (a*sh k*1)^6/720)
    --> b : |exp (-(a * sh k * δ)) - ∑ o ∈ range 6, (-(a * sh k * δ)) ^ o / ↑o.factorial| ≤ (a * sh k * 1) ^ 6 / 720
    have b := mul_le_mul_of_nonneg_left b (abs_nonneg c)
    --> b : |c| * … ≤ |c| * ((a * sh k * 1) ^ 6 / 720)
    rw [← abs_mul] at b
    --> b : |c * (exp (-(a * sh k * δ)) - …)| ≤ |c| * ((a * sh k * 1) ^ 6 / 720)
    have b := mul_le_mul_of_nonneg_left (abs_le.1 b).1 (exp_pos (-a*ss k)).le
    --> b : exp (-a * ss k) * -(|c| * ((a * sh k * 1) ^ 6 / 720)) ≤ exp (-a * ss k) * (c * …)
    rw [show -a*s = -a*ss k + -(a*sh k*δ) by rw [e]; ring, Real.exp_add]
    --> ⊢ Tay δ (tm c a k) (c * (exp (-a * ss k) * exp (-(a * sh k * δ))))
    norm_num [Tay, tm, z, l, hf, sum_range_succ, Nat.factorial] at b ⊢
    --> b : -(exp (-(a * ss k)) * (|c| * ((a * sh k) ^ 6 / 720))) ≤ exp (-(a * ss k)) * (c * (exp (-(a * sh k * δ)) - (1 + -(a * sh k * δ) + (a * sh k * δ) ^ 2 / 2 + (-(a * sh k * δ)) ^ 3 / 6 + (a * sh k * δ) ^ 4 / 24 + (-(a * sh k * δ)) ^ 5 / 120)))
    --> ⊢ (long)
    linarith
  --> l : k = nK;  h : At k s 0  ⊢ Tay 0 (tm c a k) (c * exp (-a * s))
  · have b : exp (-(a*s)) ≤ exp (-(a*ss k)) := by gcongr; /-> ⊢ ss k ≤ s -/ exact h.l
    have q := exp_pos (-(a*s))
    --> q : 0 < exp (-(a * s))
    by_cases y : a = 0
    --> y : a = 0
    · simp [Tay, tm, z, l, hf, sum_range_succ, y]
    --> y : ¬a = 0
    simp [Tay, tm, z, ← l, hf, sum_range_succ, y]
    --> ⊢ exp (-(a * ss k)) * c ≤ c * exp (-(a * s)) + exp (-(a * ss k)) * max c 0
    nlinarith [le_max_left c 0, le_max_right c 0]
def UA (A : ℕ) (s : ℝ) := ∑ u ∈ range nU, uu A u * exp (-ub u*s)
def Vl (l A : ℕ) (s : ℝ) := ∑ p ∈ range 28, ∑ m ∈ range 12, c1 A l p m * exp (-a1 l p m*s) + if lA l = A then ∑ p ∈ range 28, ∑ q ∈ range (p+1), c2 l p q * exp (-a2 l p q*s) else 0
def U := lin nU uc fun u => G (ub u) (RR (uA u))
@[fun_prop] lemma Uc : Continuous U := by unfold U lin; /-> ⊢ Continuous fun x => ∑ i ∈ range nU, uc i * (fun u => G (ub u) (RR (uA u))) i x -/ fun_prop
section
variable (F : Facts)
include F
lemma ub0 {u} (h : u < nU) : 0 < ub u := (F.2.2.2.2.2.2.2.1.2.2.2.2.1 u h).1
lemma wa0 {l} (h : l < nL) (p) : 0 ≤ wa l p := mul_nonneg (F.2.2.2.2.2.1 l h).2.2.1 (Nat.cast_nonneg _)
lemma wg0 {l} (h : l < nL) (p) : 0 < wg l p := mul_pos (F.2.2.2.1 _ (F.2.2.2.2.2.1 l h).1).1 (by positivity)
lemma eta0 {l m} (h : l < nL) (k : m < 12) : 0 < eta l m := (F.2.2.2.2.2.1 l h).2.2.2.2.2.1 m k
lemma Ue (x) : U x = ∑ A ∈ range 8, UA A (‖x-RR A‖^2) := by
  simp only [UA]; rw [sum_comm]; /-> ⊢ U x = ∑ y ∈ range nU, ∑ x_1 ∈ range 8, uu x_1 y * exp (-ub y * ‖x - RR x_1‖ ^ 2) -/ exact sc fun u h => by simp [uu, G, (F.2.2.2.2.2.2.2.1.2.2.2.2.1 u h).2]
lemma rad1 {A} (h : A < 8) {r : ℝ} (p : 0 < r) : Zn A / r ≤ u0 A + 0.000002 * (1/r^2) + UA A (r^2) + ∑ l ∈ range nL, Vl l A (r^2) := by
  obtain ⟨K0, r0, r1, rp, -⟩ := F.2.2.2.2.2.2.2.1
  --> K0 : 0 < nK;  r0 : rg 0 = 0;  r1 : 16 * rg 1 ≤ 2e-6;  rp : ∀ k < nK, 0 < rg (k + 1)
  obtain ⟨k, -, δ, a⟩ := exAt (j := 0) (s := r^2) (by omega) (by simp [ss, r0, sq_nonneg])
  --> k : ℕ;  δ : ℝ;  a : At k (r ^ 2) δ
  have T : Tay δ (GT k A) (UA A (r^2) + ∑ l ∈ range nL, Vl l A (r^2)) := by
    refine (Tay.sum fun u h => a.t (ub0 F h).le _).add (Tay.sum fun l h => (Tay.sum fun p _ => Tay.sum fun m k => a.t ?_ _).add ?_)
    --> a : At k✝ (r ^ 2) δ;  l : ℕ;  h : l < nL;  p : ℕ;  x✝ : p < 28;  m : ℕ;  k : m < 12  ⊢ 0 ≤ a1 l p m
    · have := wa0 F h p; have := wg0 F h p; have := eta0 F h k; unfold a1 red; /-> this✝¹ : 0 ≤ wa l p;  this✝ : 0 < wg l p;  this : 0 < eta l m  ⊢ 0 ≤ (wa l p + eta l m) * wg l p / (wa l p + eta l m + wg l p) -/ positivity
    --> l : ℕ;  h : l < nL
    --> ⊢ Tay δ (fun o => if lA l = A then ∑ p ∈ range 28, ∑ q ∈ range (p + 1), tm (c2 l p q) (a2 l p q) k o else 0) (if lA l = A then ∑ p ∈ range 28, ∑ q ∈ range (p + 1), c2 l p q * exp (-a2 l p q * r ^ 2) else 0)
    by_cases e : lA l = A <;> simp only [e, if_true, if_false]
    --> e : lA l = A  ⊢ Tay δ (fun o => …) (∑ p ∈ range 28, …)
    · refine Tay.sum fun p _ => Tay.sum fun q _ => a.t ?_ _
      --> p : ℕ;  x✝¹ : p < 28;  q : ℕ;  x✝ : q < p + 1  ⊢ 0 ≤ a2 l p q
      have := wa0 F h p; have := wg0 F h p; have := wa0 F h q; have := wg0 F h q; unfold a2 red; /-> this✝² : 0 ≤ wa l p;  this✝¹ : 0 < wg l p;  this✝ : 0 ≤ wa l q;  this : 0 < wg l q  ⊢ 0 ≤ (wa l p + wa l q) * (wg l p + wg l q) / (wa l p + wa l q + (wg l p + wg l q)) -/ positivity
    --> e : ¬lA l = A  ⊢ Tay δ (fun o => 0) 0
    · simp [Tay]
  have L := a.lo fun o => GT k A o - co k A o
  --> L : GT k A 0 - co k A 0 + ∑ o ∈ range 5, min (GT k A (o + 1) - co k A (o + 1)) 0 ≤ ∑ o ∈ range 6, (GT k A o - co k A o) * δ ^ o
  simp only [sub_mul, sum_sub_distrib] at L
  --> L : … ≤ ∑ x ∈ range 6, GT k A x * δ ^ x - ∑ x ∈ range 6, co k A x * δ ^ x
  have f := F.2.2.2.2.2.2.2.2.1 k a.k A h
  --> f : 0 ≤ (u0 A + if k = 0 then 0 else 2e-6 * iv k) + GT k A 0 - co k A 0 + ∑ o ∈ range 5, min (GT k A (o + 1) - co k A (o + 1)) 0 - GT k A 6
  have Z : 0 ≤ Zn A ∧ Zn A ≤ 16 := by interval_cases A <;> norm_num [Zn]
  suffices Zn A / r + (if k = 0 then 0 else 0.000002 * iv k) ≤ 0.000002 * (1/r^2) + ∑ o ∈ range 6, co k A o * δ^o by unfold Tay at T; /-> T : ∑ o ∈ range 6, GT k A o * δ ^ o - GT k A 6 ≤ UA A (r ^ 2) + ∑ l ∈ range nL, Vl l A (r ^ 2);  this : (Zn A / r + if k = 0 then 0 else 2e-6 * iv k) ≤ 2e-6 * (1 / r ^ 2) + ∑ o ∈ range 6, co k A o * δ ^ o -/ linarith
  split_ifs with z
  --> z : k = 0  ⊢ Zn A / r + 0 ≤ 2e-6 * (1 / r ^ 2) + ∑ o ∈ range 6, co k A o * δ ^ o
  · subst z
    --> a : At 0 (r ^ 2) δ;  T : Tay δ (GT 0 A) (UA A (r ^ 2) + ∑ l ∈ range nL, Vl l A (r ^ 2))
    --> L : GT 0 A 0 - co 0 A 0 + ∑ o ∈ range 5, min (GT 0 A (o + 1) - co 0 A (o + 1)) 0 ≤ ∑ x ∈ range 6, GT 0 A x * δ ^ x - ∑ x ∈ range 6, co 0 A x * δ ^ x
    --> f : 0 ≤ (u0 A + if 0 = 0 then 0 else 2e-6 * iv 0) + GT 0 A 0 - co 0 A 0 + ∑ o ∈ range 5, min (GT 0 A (o + 1) - co 0 A (o + 1)) 0 - GT 0 A 6
    --> ⊢ Zn A / r + 0 ≤ 2e-6 * (1 / r ^ 2) + ∑ o ∈ range 6, co 0 A o * δ ^ o
    have l : r < rg 1 := by
      rcases a.c with c | c
      --> c : 0 < nK ∧ r ^ 2 < ss (0 + 1) ∧ r ^ 2 = ss 0 + δ * sh 0
      · exact lt_of_pow_lt_pow_left₀ 2 (rp 0 K0).le c.2.1
      --> c : 0 = nK ∧ δ = 0
      · have := c.1; /-> this : 0 = nK -/ omega
    simp only [co, if_true, zero_mul, sum_const_zero, add_zero]; field_simp; /-> ⊢ Zn A * r ≤ 2e-6 -/ nlinarith [Z.2]
  --> z : ¬k = 0  ⊢ Zn A / r + 2e-6 * iv k ≤ 2e-6 * (1 / r ^ 2) + ∑ o ∈ range 6, co k A o * δ ^ o
  have q : 0 < rg k := by obtain ⟨j, rfl⟩ := Nat.exists_eq_succ_of_ne_zero z; exact rp j (by have := a.k; omega)
  have l : rg k ≤ r := le_of_sq_le_sq a.l p.le
  suffices Zn A / r ≤ ∑ o ∈ range 6, co k A o * δ^o by linarith [a.iv (by positivity)]
  have Z0 := Z.1
  --> Z0 : 0 ≤ Zn A
  rcases a.c with ⟨-, -, e⟩ | ⟨-, rfl⟩
  --> e : r ^ 2 = ss k + δ * sh k
  · have l' := sub_nonneg.2 l
    --> l' : 0 ≤ r - rg k
    calc _ ≤ Zn A/r + Zn A*(r-rg k)^3*(3*r^2+9*r*rg k+8*rg k^2)/(8*r*rg k^5) := le_add_of_nonneg_right (by positivity)
      _ = Zn A/rg k*(1-(r^2-ss k)/ss k/2+3/8*((r^2-ss k)/ss k)^2) := by unfold ss; field_simp; /-> ⊢ Zn A * (rg k ^ 5 * 8 + (r - rg k) ^ 3 * (r * (r * 3 + rg k * 9) + rg k ^ 2 * 8)) * 2 = Zn A * r * (rg k ^ 2 * 8 * (rg k ^ 2 * 2 - (r ^ 2 - rg k ^ 2)) + 3 * (r ^ 2 - rg k ^ 2) ^ 2 * 2) -/ ring
      _ = _ := by rw [e]; simp [co, z, sum_range_succ]; /-> ⊢ Zn A / rg k * (1 - δ * sh k / ss k / 2 + 3 / 8 * (δ * sh k / ss k) ^ 2) = Zn A / rg k + Zn A / rg k * (-(sh k / ss k) / 2) * δ + Zn A / rg k * (3 / 8 * (sh k / ss k) ^ 2) * δ ^ 2 -/ ring
  --> a : At k (r ^ 2) 0;  T : Tay 0 (GT k A) (UA A (r ^ 2) + ∑ l ∈ range nL, Vl l A (r ^ 2))
  --> L : … ≤ ∑ x ∈ range 6, GT k A x * 0 ^ x - ∑ x ∈ range 6, co k A x * 0 ^ x
  --> ⊢ Zn A / r ≤ ∑ o ∈ range 6, co k A o * 0 ^ o
  · simp [co, z, sum_range_succ]; /-> ⊢ Zn A / r ≤ Zn A / rg k -/ gcongr
lemma rad2 {i x} (h : i < nN+1) (m : x ∈ Ce i) (z : ∀ A, x ≠ RR A) : U x + rho ≤ VV i + ∑ A ∈ range 8, e2 A * (1/‖x-RR A‖^2) := by
  rw [Ue F, VV, add_right_comm, ← sum_add_distrib]; refine add_le_add (sl fun A hA => ?_) le_rfl
  --> A : ℕ;  hA : A < 8  ⊢ UA A (‖x - RR A‖ ^ 2) ≤ MU A (ck i A) + e2 A * (1 / ‖x - RR A‖ ^ 2)
  have p : 0 < ‖x-RR A‖^2 := pow_pos (norm_sub_pos_iff.2 (z A)) 2
  obtain ⟨c, d⟩ := F.2.2.2.2.2.2.2.2.2.2.1 i h A hA
  --> c : ck i A ≤ nK;  d : ck i A = 0 ∨ ss (ck i A) ≤ cd i A
  obtain ⟨k, l, δ, a⟩ := exAt (s := ‖x-RR A‖^2) c (d.elim (fun e => by simp [e, ss, F.2.2.2.2.2.2.2.1.2.1]) (·.trans (cdist F m)))
  --> k : ℕ;  l : k ≥ ck i A;  δ : ℝ;  a : At k (‖x - RR A‖ ^ 2) δ
  have T : Tay δ (UT k A) _ := Tay.sum fun u h => a.t (ub0 F h).le (-uu A u)
  --> T : Tay δ (UT k A) (∑ i ∈ range nU, -uu A i * exp (-ub i * ‖x - RR A‖ ^ 2))
  have M : k < nK+1 → MU A k ≤ MU A (ck i A) := by
    clear a T
    induction k, l using Nat.le_induction with
    --> ⊢ ck i A < nK + 1 → MU A (ck i A) ≤ MU A (ck i A)
    | base => simp
    --> hmn✝ : ck i A ≤ k;  ih : k < nK + 1 → MU A k ≤ MU A (ck i A)
    --> ⊢ k + 1 < nK + 1 → MU A (k + 1) ≤ MU A (ck i A)
    | succ k _ ih => exact fun q => (F.2.2.2.2.2.2.2.2.2.1.2 k (by omega) A hA).trans (ih (by omega))
  simp only [Tay, neg_mul (uu _ _), sum_neg_distrib] at T
  --> T : ∑ o ∈ range 6, UT k A o * δ ^ o - UT k A 6 ≤ -∑ x_1 ∈ range nU, uu A x_1 * exp (-ub x_1 * ‖x - RR A‖ ^ 2)
  unfold UA
  --> ⊢ ∑ u ∈ range nU, uu A u * exp (-ub u * ‖x - RR A‖ ^ 2) ≤ MU A (ck i A) + e2 A * (1 / ‖x - RR A‖ ^ 2)
  linarith [M a.k, a.lo (UT k A), F.2.2.2.2.2.2.2.2.2.1.1 k a.k A hA, mul_le_mul_of_nonneg_left (a.iv p) (F.2.2.2.2.2.2.2.1.2.2.2.2.2 A hA)]
lemma kerle {r : ℝ} (p : 0 < r) : Numerics.ker r ≤ 1/r := by
  have c (t) (h : t < nT) : 0 ≤ ct t := by obtain ⟨a, b⟩ := F.2.2.2.1 t h; unfold ct pw; /-> a : 0 < ga t;  b : 0 ≤ cw t  ⊢ 0 ≤ cw t * (Real.pi / (ga t + ga t) * √(Real.pi / (ga t + ga t))) -/ positivity
  rw [le_div_iff₀ p]
  --> ⊢ Numerics.ker r * r ≤ 1
  have k (n) : n ≤ 1250000 → r < kr n → Numerics.ker r * r ≤ 1 := by
    induction n with
    --> ⊢ 0 ≤ 1250000 → r < kr 0 → Numerics.ker r * r ≤ 1
    | zero => simp [kr, p.not_gt]
    | succ n ih =>
      --> ih : n ≤ 1250000 → r < kr n → Numerics.ker r * r ≤ 1
      --> ⊢ n + 1 ≤ 1250000 → r < kr (n + 1) → Numerics.ker r * r ≤ 1
      intro a b
      --> a : n + 1 ≤ 1250000;  b : r < kr (n + 1)
      rcases lt_or_ge r (kr n) with l | l
      --> l : r < kr n
      · exact ih (by omega) l
      --> l : kr n ≤ r
      refine le_trans (mul_le_mul (sl fun t h => ?_) b.le p.le (s0 fun t h => mul_nonneg (c t h) (exp_pos _).le)) (F.2.2.2.2.1.1 n (by omega))
      --> t : ℕ;  h : t < nT  ⊢ ct t * exp (-(ga t / 2) * r ^ 2) ≤ ct t * exp (-(ga t / 2) * kr n ^ 2)
      have := c t h; have := (F.2.2.2.1 t h).1
      --> this✝ : 0 ≤ ct t;  this : 0 < ga t
      have : 0 ≤ kr n := by unfold kr; /-> ⊢ 0 ≤ if n = 0 then 0 else exp (↑n / 100000 - 3) -/ positivity
      simp only [neg_mul]; /-> ⊢ ct t * exp (-(ga t / 2 * r ^ 2)) ≤ ct t * exp (-(ga t / 2 * kr n ^ 2)) -/ gcongr
  rcases lt_or_ge r (kr 1250000) with l | l
  --> l : r < kr 1250000
  · exact k _ le_rfl l
  --> l : kr 1250000 ≤ r
  refine le_trans ?_ ((div_le_one p).2 (F.2.2.2.2.1.2.trans l))
  --> ⊢ Numerics.ker r * r ≤ (∑ t ∈ range nT, ct t / (ga t / 2)) / r
  rw [Numerics.ker, sum_mul, sum_div]; refine sl fun t h => ?_
  --> t : ℕ;  h : t < nT  ⊢ ct t * exp (-(ga t / 2) * r ^ 2) * r ≤ ct t / (ga t / 2) / r
  have := c t h; have := (F.2.2.2.1 t h).1
  --> this✝ : 0 ≤ ct t;  this : 0 < ga t
  calc _ ≤ ct t * (ga t/2*r^2)⁻¹ * r := by rw [neg_mul, Real.exp_neg]; gcongr; /-> ⊢ ga t / 2 * r ^ 2 ≤ exp (ga t / 2 * r ^ 2) -/ linarith [Real.add_one_le_exp (ga t/2*r^2)]
    _ = _ := by field_simp
end
def dc : ℕ → (ℕ → ℝ) → ℝ → ℝ
  | 0, c, _ => c 0
  | n+1, c, y => dc n (fun i => (1-y)*c i + y*c (i+1)) y
lemma dcm {y z : ℝ} (a : 0 ≤ y) (b : y ≤ z) (c : z ≤ 1) (n) : ∀ f e : ℕ → ℝ, (∀ i < n+1, 0 ≤ f i ∧ f i ≤ e i) → (∀ i < n, e i ≤ e (i+1)) → 0 ≤ dc n f y ∧ dc n f y ≤ dc n e z := by
  induction n with
  --> ⊢ ∀ (f e : ℕ → ℝ), (∀ i < 0 + 1, 0 ≤ f i ∧ f i ≤ e i) → (∀ i < 0, e i ≤ e (i + 1)) → 0 ≤ dc 0 f y ∧ dc 0 f y ≤ dc 0 e z
  | zero => exact fun f e h _ => h 0 (by omega)
  | succ n ih =>
    --> ih : ∀ (f e : ℕ → ℝ), (∀ i < n + 1, 0 ≤ f i ∧ f i ≤ e i) → (∀ i < n, e i ≤ e (i + 1)) → 0 ≤ dc n f y ∧ dc n f y ≤ dc n e z
    --> ⊢ ∀ (f e : ℕ → ℝ), (∀ i < n + 1 + 1, 0 ≤ f i ∧ f i ≤ e i) → (∀ i < n + 1, e i ≤ e (i + 1)) → 0 ≤ dc (n + 1) f y ∧ dc (n + 1) f y ≤ dc (n + 1) e z
    intro f e h m
    --> f e : ℕ → ℝ;  h : ∀ i < n + 1 + 1, 0 ≤ f i ∧ f i ≤ e i;  m : ∀ i < n + 1, e i ≤ e (i + 1)
    refine ih _ _ (fun i l => ?_) fun i l => ?_
    --> i : ℕ;  l : i < n + 1
    --> ⊢ 0 ≤ (1 - y) * f i + y * f (i + 1) ∧ (1 - y) * f i + y * f (i + 1) ≤ (1 - z) * e i + z * e (i + 1)
    · obtain ⟨p, q⟩ := h i (by omega); obtain ⟨r, s⟩ := h (i+1) (by omega)
      --> p : 0 ≤ f i;  q : f i ≤ e i;  r : 0 ≤ f (i + 1);  s : f (i + 1) ≤ e (i + 1)
      have := m i l; /-> this : e i ≤ e (i + 1) -/ constructor <;> nlinarith
    --> i : ℕ;  l : i < n  ⊢ (1 - z) * e i + z * e (i + 1) ≤ (1 - z) * e (i + 1) + z * e (i + 1 + 1)
    · have := m i (by omega); have := m (i+1) (by omega); /-> this✝ : e i ≤ e (i + 1);  this : e (i + 1) ≤ e (i + 1 + 1) -/ nlinarith
lemma dc6 (c y) : dc 6 c y = ∑ i ∈ range 7, (∑ p ∈ range 7, bm 6 i p * c p) * y^i := by
  norm_num [dc, sum_range_succ, bm, Nat.choose]; ring
lemma dc3 (c y) : dc 3 c y = ∑ i ∈ range 4, (∑ p ∈ range 4, bm 3 i p * c p) * y^i := by
  norm_num [dc, sum_range_succ, bm, Nat.choose]; ring
def Wn (l : ℕ) (x z : Space) := ∑ p ∈ range 28, wb l p * (G (wa l p) (RR (lA l)) z * G (wg l p) x z)
def Nn (l : ℕ) (z : Space) := ∑ A ∈ range 8, ∑ m ∈ range 12, nu l A m * G (eta l m) (RR A) z
lemma Wne (l x z) : Wn l x z = dc 6 (fun i => dc 3 (lc l i) (G (ga (lt l)) x z)) (G (la l) (RR (lA l)) z) * G (ga (lt l)) x z := by
  have e (a) (n : ℕ) (P) : G (a*n) P z = G a P z^n := by simp only [G, ← Real.exp_nat_mul]; congr 1; /-> ⊢ -(a * ↑n) * ‖z - P‖ ^ 2 = ↑n * (-a * ‖z - P‖ ^ 2) -/ ring
  have f (g : ℕ → ℕ → ℝ) : ∑ p ∈ range 28, g (p/4) (p%4) = ∑ i ∈ range 7, ∑ k ∈ range 4, g i k := by simp [sum_range_succ, add_assoc]
  simp only [Wn, wa, wg, wb, e]
  --> ⊢ ∑ p ∈ range 28, lb l (p / 4) (p % 4) * (G (la l) (RR (lA l)) z ^ (p / 4) * G (ga (lt l)) x z ^ (p % 4 + 1)) = …
  rw [f fun i k => lb l i k * (G (la l) (RR (lA l)) z^i * G (ga (lt l)) x z^(k+1)), dc6, sum_mul]
  --> ⊢ ∑ i ∈ range 7, ∑ k ∈ range 4, lb l i k * (G (la l) (RR (lA l)) z ^ i * G (ga (lt l)) x z ^ (k + 1)) = ∑ i ∈ range 7, (∑ p ∈ range 7, bm 6 i p * dc 3 (lc l p) (G (ga (lt l)) x z)) * G (la l) (RR (lA l)) z ^ i * G (ga (lt l)) x z
  refine sc fun i _ => ?_
  --> i : ℕ;  x✝ : i < 7
  --> ⊢ ∑ k ∈ range 4, lb l i k * (G (la l) (RR (lA l)) z ^ i * G (ga (lt l)) x z ^ (k + 1)) = (∑ p ∈ range 7, bm 6 i p * dc 3 (lc l p) (G (ga (lt l)) x z)) * G (la l) (RR (lA l)) z ^ i * G (ga (lt l)) x z
  simp only [dc3, lb, sum_mul, mul_sum]; rw [sum_comm]
  --> ⊢ ∑ y ∈ range 7, ∑ x_1 ∈ range 4, ∑ i_1 ∈ range 4, bm 6 i y * (bm 3 x_1 i_1 * lc l y i_1) * (G (la l) (RR (lA l)) z ^ i * G (ga (lt l)) x z ^ (x_1 + 1)) = ∑ x_1 ∈ range 7, ∑ x_2 ∈ range 4, ∑ i_1 ∈ range 4, bm 6 i x_1 * (bm 3 x_2 i_1 * lc l x_1 i_1 * G (ga (lt l)) x z ^ x_2) * G (la l) (RR (lA l)) z ^ i * G (ga (lt l)) x z
  exact sc fun _ _ => sc fun _ _ => sc fun _ _ => by ring
lemma pairs {n} (f : Fin n → Fin n → ℝ) (h : ∀ i j, f i j = f j i) : ∑ i, ∑ j, f i j = 2 * ∑ i, ∑ j ∈ Iio i, f i j + ∑ i, f i i := …  -- left out, as it's much like another proof
section
variable (F : Facts)
include F
lemma Wle (x y z) : ∑ l ∈ range nL, cw (lt l) * (Wn l x z * Wn l y z) ≤ ∑ t ∈ range nT, cw t * (G (ga t) x z * G (ga t) y z) := by
  obtain ⟨i, h, m⟩ := excell F z
  --> i : ℕ;  h : i < nN + 1;  m : z ∈ Ce i
  have B (l) (k : l < nL) (x) : 0 ≤ Wn l x z ∧ Wn l x z ≤ env l (exp (-la l * cd i (lA l))) * G (ga (lt l)) x z := by
    obtain ⟨t, -, a, e, c, -⟩ := F.2.2.2.2.2.1 l k
    --> t : lt l < nT;  a : 0 ≤ la l;  e : ∀ i < 6, le l i ≤ le l (i + 1)
    --> c : ∀ i < 7, ∀ k < 4, 0 ≤ lc l i k ∧ lc l i k ≤ le l i
    have c0 : 0 ≤ cd i (lA l) := by unfold cd; /-> ⊢ 0 ≤ if i < nN then ∑ d ∈ range 3, max 0 (max (lo i d - Rn (lA l) d) (Rn (lA l) d - lo i d - hh i)) ^ 2 else 3000 -/ positivity
    have := dcm (Gp (la l) (RR (lA l)) z).le (z := exp (-la l * cd i (lA l))) (Real.exp_le_exp.2 (by nlinarith [cdist F (A := lA l) m])) (Real.exp_le_one_iff.2 (by nlinarith)) 6 (fun i => dc 3 (lc l i) (G (ga (lt l)) x z)) (le l) (fun j q => by
      --> j : ℕ;  q : j < 6 + 1
      --> ⊢ 0 ≤ dc 3 (lc l j) (G (ga (lt l)) x z) ∧ dc 3 (lc l j) (G (ga (lt l)) x z) ≤ le l j
      have := dcm (Gp _ x z).le (G1 (F.2.2.2.1 _ t).1.le x z) le_rfl 3 (lc l j) (fun _ => le l j) (c j q) (by simp)
      --> this : 0 ≤ dc 3 (lc l j) (G (ga (lt l)) x z) ∧ dc 3 (lc l j) (G (ga (lt l)) x z) ≤ dc 3 (fun x => le l j) 1
      exact ⟨this.1, this.2.trans (by simp [dc])⟩) e
    --> this : 0 ≤ dc 6 (fun i => dc 3 (lc l i) (G (ga (lt l)) x z)) (G (la l) (RR (lA l)) z) ∧ dc 6 (fun i => dc 3 (lc l i) (G (ga (lt l)) x z)) (G (la l) (RR (lA l)) z) ≤ dc 6 (le l) (exp (-la l * cd i (lA l)))
    rw [Wne, env, ← dc6]
    --> ⊢ 0 ≤ dc 6 (fun i => dc 3 (lc l i) (G (ga (lt l)) x z)) (G (la l) (RR (lA l)) z) * G (ga (lt l)) x z ∧ dc 6 (fun i => dc 3 (lc l i) (G (ga (lt l)) x z)) (G (la l) (RR (lA l)) z) * G (ga (lt l)) x z ≤ dc 6 (le l) (exp (-la l * cd i (lA l))) * G (ga (lt l)) x z
    exact ⟨mul_nonneg this.1 (Gp _ _ _).le, mul_le_mul_of_nonneg_right this.2 (Gp _ _ _).le⟩
  refine le_trans ?_ (sl fun t k => mul_le_of_le_one_right (mul_nonneg (F.2.2.2.1 t k).2 (mul_pos (Gp _ _ _) (Gp _ _ _)).le) (F.2.2.2.2.2.2.1 i h t k))
  --> ⊢ … ≤ ∑ i_1 ∈ range nT, cw i_1 * (G (ga i_1) x z * G (ga i_1) y z) * ∑ l ∈ range nL, if lt l = i_1 then env l (exp (-la l * cd i (lA l))) ^ 2 else 0
  simp only [mul_sum]; rw [sum_comm]; refine sl fun l k => ?_
  --> l : ℕ;  k : l < nL
  --> ⊢ cw (lt l) * (Wn l x z * Wn l y z) ≤ ∑ x_1 ∈ range nT, cw x_1 * (G (ga x_1) x z * G (ga x_1) y z) * if lt l = x_1 then … else 0
  simp only [mul_ite, mul_zero, sum_ite_eq, mem_range, (F.2.2.2.2.2.1 l k).1, if_true]
  --> ⊢ cw (lt l) * (Wn l x z * Wn l y z) ≤ cw (lt l) * (G (ga (lt l)) x z * G (ga (lt l)) y z) * …
  linarith [mul_le_mul_of_nonneg_left (mul_le_mul (B l k x).2 (B l k y).2 (B l k y).1 ((B l k x).1.trans (B l k x).2)) (F.2.2.2.1 _ (F.2.2.2.2.2.1 l k).1).2]
lemma Wint {l} (h : l < nL) (x) : HI (fun z => cw (lt l) * (Wn l x z * Nn l z) + -cw (lt l)/2 * (Wn l x z * Wn l x z)) (∑ A ∈ range 8, Vl l A (‖x-RR A‖^2)) := by
  obtain ⟨-, a, -, -, -, -, c⟩ := F.2.2.2.2.2.1 l h
  --> a : lA l < 8;  c : ∀ B < 8, ∀ m < 12, la l = 0 ∨ lA l = B ∨ nu l B m = 0
  simp only [Vl, sum_add_distrib, sum_ite_eq, mem_range, a, if_true]
  --> ⊢ HI … (∑ x_1 ∈ range 8, ∑ p ∈ range 28, ∑ m ∈ range 12, c1 x_1 l p m * exp (-a1 l p m * ‖x - RR x_1‖ ^ 2) + ∑ p ∈ range 28, ∑ q ∈ range (p + 1), c2 l p q * exp (-a2 l p q * ‖x - RR (lA l)‖ ^ 2))
  apply HI.add
  --> ⊢ HI (fun x_1 => cw (lt l) * (Wn l x x_1 * Nn l x_1)) (∑ x_1 ∈ range 8, …)
  · refine (HI.rs (n := 8) fun A _ => HI.rs (n := 28) fun p _ => HI.rs (n := 12) fun m k => (hGG (a := wa l p + eta l m) (b := wg l p) (by linarith [wa0 F h p, wg0 F h p, eta0 F h k]) (RR A) x).mul (cw (lt l) * wb l p * nu l A m)).to (fun z => ?_) ?_
    --> z : Space
    --> ⊢ cw (lt l) * (Wn l x z * Nn l z) = ∑ i ∈ range 8, ∑ i_1 ∈ range 28, ∑ i_2 ∈ range 12, cw (lt l) * wb l i_1 * nu l i i_2 * (G (wa l i_1 + eta l i_2) (RR i) z * G (wg l i_1) x z)
    · rw [Wn, Nn, sum_mul_sum, sum_comm]; simp only [mul_sum]
      --> ⊢ ∑ x_1 ∈ range 8, ∑ x_2 ∈ range 28, ∑ i ∈ range 12, cw (lt l) * (wb l x_2 * (G (wa l x_2) (RR (lA l)) z * G (wg l x_2) x z) * (nu l x_1 i * G (eta l i) (RR x_1) z)) = …
      refine sc fun A hA => sc fun p _ => sc fun m k => ?_
      --> A : ℕ;  hA : A < 8;  p : ℕ;  x✝ : p < 28;  m : ℕ;  k : m < 12
      --> ⊢ cw (lt l) * (wb l p * (G (wa l p) (RR (lA l)) z * G (wg l p) x z) * (nu l A m * G (eta l m) (RR A) z)) = cw (lt l) * wb l p * nu l A m * (G (wa l p + eta l m) (RR A) z * G (wg l p) x z)
      rw [Gadd]
      --> ⊢ … = cw (lt l) * wb l p * nu l A m * (G (wa l p) (RR A) z * G (eta l m) (RR A) z * G (wg l p) x z)
      rcases c A hA m k with e | e | e
      --> e : la l = 0
      · have this (P) : G (wa l p) P z = 1 := by simp [G, wa, e]
        simp only [this]; /-> ⊢ cw (lt l) * (wb l p * (1 * G (wg l p) x z) * (nu l A m * G (eta l m) (RR A) z)) = cw (lt l) * wb l p * nu l A m * (1 * G (eta l m) (RR A) z * G (wg l p) x z) -/ ring
      --> e : lA l = A
      all_goals rw [e]; ring
    --> ⊢ ∑ x_1 ∈ range 8, … = ∑ i ∈ range 8, ∑ i_1 ∈ range 28, ∑ i_2 ∈ range 12, cw (lt l) * wb l i_1 * nu l i i_2 * ov (wa l i_1 + eta l i_2) (wg l i_1) (‖RR i - x‖ ^ 2)
    · simp only [c1, a1, ov, norm_sub_rev x, mul_assoc]
  --> ⊢ HI (fun x_1 => -cw (lt l) / 2 * (Wn l x x_1 * Wn l x x_1)) (∑ p ∈ range 28, …)
  · refine (HI.rs (n := 28) fun p _ => HI.rs (n := p+1) fun q _ => (hGG (a := wa l p + wa l q) (b := wg l p + wg l q) (by linarith [wa0 F h p, wg0 F h p, wa0 F h q, wg0 F h q]) (RR (lA l)) x).mul (-cw (lt l)/2 * wt p q * wb l p * wb l q)).to (fun z => ?_) ?_
    --> z : Space
    --> ⊢ -cw (lt l) / 2 * (Wn l x z * Wn l x z) = ∑ i ∈ range 28, ∑ i_1 ∈ range (i + 1), -cw (lt l) / 2 * wt i i_1 * wb l i * wb l i_1 * (G (wa l i + wa l i_1) (RR (lA l)) z * G (wg l i + wg l i_1) x z)
    · rw [Wn, sum_mul_sum, tri _ _ fun _ _ => mul_comm _ _]; simp only [mul_sum, Gadd]
      --> ⊢ ∑ x_1 ∈ range 28, ∑ i ∈ range (x_1 + 1), -cw (lt l) / 2 * (wt x_1 i * (wb l x_1 * (G (wa l x_1) (RR (lA l)) z * G (wg l x_1) x z) * (wb l i * (G (wa l i) (RR (lA l)) z * G (wg l i) x z)))) = ∑ x_1 ∈ range 28, ∑ x_2 ∈ range (x_1 + 1), -cw (lt l) / 2 * wt x_1 x_2 * wb l x_1 * wb l x_2 * (G (wa l x_1) (RR (lA l)) z * G (wa l x_2) (RR (lA l)) z * (G (wg l x_1) x z * G (wg l x_2) x z))
      exact sc fun _ _ => sc fun _ _ => by ring
    --> ⊢ ∑ p ∈ range 28, … = ∑ i ∈ range 28, ∑ i_1 ∈ range (i + 1), -cw (lt l) / 2 * wt i i_1 * wb l i * wb l i_1 * ov (wa l i + wa l i_1) (wg l i + wg l i_1) (‖RR (lA l) - x‖ ^ 2)
    · simp only [c2, a2, ov, norm_sub_rev x, mul_assoc]
omit F in lemma dRe (A B) : ‖RR A - RR B‖^2 = dR A B := ptd _ _
lemma ons {n} (x : Fin n → Space) : ∑ l ∈ range nL, ∑ i, ∑ A ∈ range 8, Vl l A (‖x i-RR A‖^2) - C0 ≤ ∑ i, ∑ j ∈ Iio i, Numerics.ker ‖x i - x j‖ := by
  have C : HI (fun z => ∑ l ∈ range nL, cw (lt l)/2 * (Nn l z * Nn l z)) C0 := HI.rs fun l h => HI.mul (HI.to (HI.rs fun A _ => HI.rs fun m a => HI.rs fun B _ => HI.rs fun n b => dRe A B ▸ (hGG (add_pos (eta0 F h a) (eta0 F h b)) (RR A) (RR B)).mul (nu l A m * nu l B n)) (fun z => by
    --> l : ℕ;  h : l < nL;  z : Space
    --> ⊢ Nn l z * Nn l z = ∑ i ∈ range 8, ∑ i_1 ∈ range 12, ∑ i_2 ∈ range 8, ∑ i_3 ∈ range 12, nu l i i_1 * nu l i_2 i_3 * (G (eta l i_1) (RR i) z * G (eta l i_3) (RR i_2) z)
    simp only [Nn]; simp only [sum_mul]; simp only [mul_sum]
    --> ⊢ ∑ x ∈ range 8, ∑ x_1 ∈ range 12, ∑ x_2 ∈ range 8, ∑ i ∈ range 12, nu l x x_1 * G (eta l x_1) (RR x) z * (nu l x_2 i * G (eta l i) (RR x_2) z) = …
    exact sc fun _ _ => sc fun _ _ => sc fun _ _ => sc fun _ _ => by ring) rfl) _
  have K (x y) : HI (fun z => ∑ t ∈ range nT, cw t * (G (ga t) x z * G (ga t) y z)) (Numerics.ker ‖x-y‖) := HI.rs fun t h => by
    --> x y : Space;  t : ℕ;  h : t < nT
    --> ⊢ HI (fun z => cw t * (G (ga t) x z * G (ga t) y z)) (ct t * exp (-(ga t / 2) * ‖x - y‖ ^ 2))
    have p := (F.2.2.2.1 t h).1
    --> p : 0 < ga t
    exact ((hGG (add_pos p p) x y).mul _).to (fun _ => rfl) (by rw [ov, ct, show red (ga t) (ga t) = ga t/2 by unfold red; field_simp; ring, mul_assoc])
  refine ((HI.rs fun l h => HI.sum _ fun i _ => Wint F h (x i)).sub C).le (HI.sum _ fun i _ => HI.sum _ fun j _ => K (x i) (x j)) fun z => ?_
  --> z : Space
  --> ⊢ ∑ i ∈ range nL, ∑ i_1, (cw (lt i) * (Wn i (x i_1) z * Nn i z) + -cw (lt i) / 2 * (Wn i (x i_1) z * Wn i (x i_1) z)) - ∑ l ∈ range nL, cw (lt l) / 2 * (Nn l z * Nn l z) ≤ ∑ i, ∑ i_1 < i, ∑ t ∈ range nT, cw t * (G (ga t) (x i) z * G (ga t) (x i_1) z)
  refine le_trans ?_ (sum_le_sum fun i _ => sum_le_sum fun j _ => Wle F _ _ _)
  --> ⊢ … ≤ ∑ i, ∑ i_1 < i, ∑ l ∈ range nL, cw (lt l) * (Wn l (x i) z * Wn l (x i_1) z)
  simp only [sum_comm (t := range nL)]; rw [← sum_sub_distrib]; refine sl fun l h => ?_
  --> l : ℕ;  h : l < nL
  --> ⊢ ∑ i, (cw (lt l) * (Wn l (x i) z * Nn l z) + -cw (lt l) / 2 * (Wn l (x i) z * Wn l (x i) z)) - cw (lt l) / 2 * (Nn l z * Nn l z) ≤ ∑ x_1, ∑ x_2 < x_1, cw (lt l) * (Wn l (x x_1) z * Wn l (x x_2) z)
  have := pairs (fun i j => Wn l (x i) z * Wn l (x j) z) fun _ _ => mul_comm _ _
  --> this : ∑ i, ∑ j, Wn l (x i) z * Wn l (x j) z = 2 * ∑ i, ∑ j < i, Wn l (x i) z * Wn l (x j) z + ∑ i, Wn l (x i) z * Wn l (x i) z
  simp only [sum_add_distrib, ← mul_sum, ← sum_mul] at this ⊢
  --> this : (∑ i, Wn l (x i) z) * ∑ i, Wn l (x i) z = 2 * ∑ x_1, Wn l (x x_1) z * ∑ i < x_1, Wn l (x i) z + ∑ i, Wn l (x i) z * Wn l (x i) z
  --> ⊢ cw (lt l) * ((∑ i, Wn l (x i) z) * Nn l z) + -cw (lt l) / 2 * ∑ i, Wn l (x i) z * Wn l (x i) z - cw (lt l) / 2 * (Nn l z * Nn l z) ≤ cw (lt l) * ∑ i, Wn l (x i) z * ∑ i < i, Wn l (x i) z
  nlinarith [congrArg (cw (lt l) * ·) this, mul_nonneg (F.2.2.2.1 _ (F.2.2.2.2.2.1 l h).1).2 (sq_nonneg (∑ i, Wn l (x i) z - Nn l z))]
end

end
section
open Function (update)
abbrev Cf (n : ℕ) := Fin n → Space
instance hcI (n) : (volume : Measure (Cf n)).IsAddHaarMeasure := Measure.pi.isAddHaarMeasure _
def ei {n} (i : Fin n) (k : Fin 3) : Cf n := Pi.single i (ee k)
def ins {n} (i : Fin (n+1)) (z : Cf n) (y : Space) : Cf (n+1) := i.insertNth y z
section
variable {n : ℕ} {a : ℝ} {f : Cf (n+1) → ℝ}
@[simp] lemma ins1 (i) (z : Cf n) (y) : ins i z y i = y := by simp [ins]
@[simp] lemma ins2 (i) (z : Cf n) (y j) : ins i z y (i.succAbove j) = z j := by simp [ins]
@[simp] lemma ins3 (i) (z : Cf n) (y w) : update (ins i z y) i w = ins i z w := by simp [ins]
lemma insm (i : Fin (n+1)) : MeasurePreserving (MeasurableEquiv.piFinSuccAbove (fun _ => Space) i).symm := (volume_preserving_piFinSuccAbove _ i).symm
lemma insI (i) : Integrable (fun p : Space × Cf n => f (ins i p.2 p.1)) (volume.prod volume) ↔ Integrable f := (insm i).integrable_comp_emb (MeasurableEquiv.measurableEmbedding _)
lemma HI.sl (h : HI f a) (i) : HI (fun z => ∫ y, f (ins i z y)) a :=
  ⟨((insI i).2 h.1).integral_prod_right, (integral_prod_symm _ ((insI i).2 h.1)).symm.trans (((insm i).integral_comp' f).trans h.2)⟩
lemma insc (i : Fin (n+1)) : Continuous fun p : Cf n × Space => ins i p.1 p.2 := Continuous.finInsertNth i continuous_snd continuous_fst
lemma ahy (i j : Fin (n+1)) (h : j ≠ i) (z y w) : ins i z y j = ins i z w j := by
  obtain ⟨k, rfl⟩ := Fin.exists_succAbove_eq h; /-> k : Fin n;  h : i.succAbove k ≠ i  ⊢ ins i z y (i.succAbove k) = ins i z w (i.succAbove k) -/ simp
lemma aene (i j : Fin (n+1)) (h : j ≠ i) : ∀ᵐ x : Cf (n+1), x i ≠ x j := by
  have m : MeasurableSet {x : Cf (n+1) | x i = x j} := measurableSet_eq_fun (by fun_prop) (by fun_prop)
  have := Measure.addHaar_submodule (volume : Measure (Cf (n+1))) (LinearMap.eqLocus (LinearMap.proj (R := ℝ) (φ := fun _ => Space) i) (LinearMap.proj j)) fun e => by
    --> e : (LinearMap.proj i).eqLocus (LinearMap.proj j) = ⊤  ⊢ False
    have := Submodule.eq_top_iff'.1 e (ei i 0)
    --> this : ei i 0 ∈ (LinearMap.proj i).eqLocus (LinearMap.proj j)
    simp [ei, h, ee] at this
  --> this : volume ↑((LinearMap.proj i).eqLocus (LinearMap.proj j)) = 0
  exact measure_eq_zero_iff_ae_notMem.1 this
lemma hardyN {i} (h : Nice (ei i) f) (R : Space) : ∃ b ≤ 4 * Kn (ei i) f f, HI (fun x => f x^2 / ‖x i - R‖^2) b :=
  hardy h _ (by fun_prop) fun x k t => by simp [ei]; /-> ⊢ x i + t • ee k - R = x i - R + t • ee k -/ abel
lemma slice (s : ContDiff ℝ (⊤:ℕ∞) f) (c : HasCompactSupport f) (i z) : Nice ee (fun y => f (ins i z y)) ∧ ∀ k y, D (fun y => f (ins i z y)) (ee k) y = D f (ei i k) (ins i z y) := by
  have e : (fun y => f (ins i z y)) = f ∘ update (ins i z 0) i := by ext; /-> x✝ : Space  ⊢ f (ins i z x✝) = (f ∘ update (ins i z 0) i) x✝ -/ simp
  have t : ContDiff ℝ (⊤:ℕ∞) fun y => f (ins i z y) := e ▸ s.comp (contDiff_update _ _ _)
  refine ⟨.cs t (e ▸ c.comp_isClosedEmbedding (isClosedEmbedding_update _ _)), fun k y => (dl0 t _ _).unique ?_⟩
  --> k : Fin 3;  y : Space
  --> ⊢ HasDerivAt (fun t => f (ins i z (y + t • ee k))) (D f (ei i k) (ins i z y)) 0
  have this (t : ℝ) : ins i z (y + t • ee k) = ins i z y + t • ei i k := by
    funext j; /-> j : Fin (n + 1)  ⊢ ins i z (y + t • ee k) j = (ins i z y + t • ei i k) j -/ induction j using i.succAboveCases <;> simp [ei]
  simp only [this]; /-> ⊢ HasDerivAt (fun t => f (ins i z y + t • ei i k)) (D f (ei i k) (ins i z y)) 0 -/ exact dl0 s _ _
def Pj (g : Space → ℝ) (f : Cf (n+1) → ℝ) (i) (x : Cf (n+1)) := g (x i) * ip g fun y => f (update x i y)
lemma Pji (g i z y) : Pj g f i (ins i z y) = g y * ip g fun y => f (ins i z y) := by simp [Pj]
lemma Pjl {g} (l : L2 g) (k : Continuous g) (s : Continuous f) (c : HasCompactSupport f) (i) : L2 (Pj g f i) := by
  have C : Continuous fun z => ip g fun y => f (ins i z y) := continuousOn_univ.1 <|
    continuousOn_integral_of_compact_support (c.image (continuous_apply i)) ((k.comp continuous_snd).mul (s.comp (insc i))).continuousOn fun z y _ h => by
      --> z : Cf n;  y : Space;  x✝ : z ∈ Set.univ;  h : y ∉ (fun p => p i) '' tsupport f
      --> ⊢ g y * (fun y => f (ins i z y)) y = 0
      dsimp only; /-> ⊢ g y * f (ins i z y) = 0 -/ rw [image_eq_zero_of_notMem_tsupport (f := f) fun m => h ⟨_, m, by simp⟩, mul_zero]
  have r : Continuous fun (x : Cf (n+1)) j => x (i.succAbove j) := by fun_prop
  have S : HasCompactSupport fun z => ip g fun y => f (ins i z y) := .intro (c.image r) fun z h => by
    --> z : Cf n;  h : z ∉ (fun x j => x (i.succAbove j)) '' tsupport f  ⊢ (ip g fun y => f (ins i z y)) = 0
    have this (y) : f (ins i z y) = 0 := image_eq_zero_of_notMem_tsupport fun m => h ⟨_, m, by simp⟩
    simp [ip, this]
  refine .of (Continuous.measurable ((k.comp (continuous_apply i)).mul ((C.comp r).congr fun x => ?_))) ((insI i).1 ?_)
  --> x : Cf (n + 1)
  --> ⊢ ((fun z => ip g fun y => f (ins i z y)) ∘ fun x j => x (i.succAbove j)) x = ip g fun y => f (update x i y)
  · simp only [Function.comp]; congr 1; ext y; congr 1; /-> y : Space  ⊢ ins i (fun j => x (i.succAbove j)) y = update x i y -/ exact Fin.insertNth_removeNth i y x
  --> ⊢ Integrable (fun p => Pj g f i (ins i p.2 p.1) ^ 2) (volume.prod volume)
  simp only [Pji, mul_pow]
  --> ⊢ Integrable (fun p => g p.1 ^ 2 * (ip g fun y => f (ins i p.2 y)) ^ 2) (volume.prod volume)
  exact l.sq.1.mul_prod (L2.sq (C.memLp_of_hasCompactSupport S)).1
lemma Pjo {g} (l : L2 g) (k : Continuous g) (s : Continuous f) (c : HasCompactSupport f) {i j} (h : i ≠ j) (A : ∀ x, f (x ∘ Equiv.swap i j) = -f x) : ip (Pj g f i) (Pj g f j) = 0 := by
  rw [← (((Pjl l k s c i).hi (Pjl l k s c j)).sl i).2]
  --> ⊢ ∫ (x : Cf n), (fun z => ∫ (y : Space), Pj g f i (ins i z y) * Pj g f j (ins i z y)) x = 0
  refine integral_eq_zero_of_ae (ae_of_all _ fun z => ?_)
  --> z : Cf n  ⊢ (fun z => ∫ (y : Space), Pj g f i (ins i z y) * Pj g f j (ins i z y)) z = 0 z
  let H (y w) := f (update (ins i z y) j w)
  have an (y w) : H y w = -H w y := by
    simp only [H]; rw [← A]; congr 1; funext m
    --> m : Fin (n + 1)  ⊢ update (ins i z y) j w m = (update (ins i z w) j y ∘ ⇑(Equiv.swap i j)) m
    by_cases a : m = i; /-> a : m = i -/ simp [a, h]
    --> a : ¬m = i
    by_cases b : m = j; /-> b : m = j -/ simp [b, h]
    --> b : ¬m = j
    simp [Equiv.swap_apply_of_ne_of_ne a b, b, ahy i m a z y w]
  have I : Integrable (Function.uncurry fun y w => g y * (g w * H y w)) (volume.prod volume) := by
    refine Continuous.integrable_of_hasCompactSupport ((k.comp continuous_fst).mul ((k.comp continuous_snd).mul (s.comp (((insc i).comp (continuous_const.prodMk continuous_fst)).update j continuous_snd)))) (.intro (c.image (f := fun x => (x i, x j)) (by fun_prop)) fun p q => ?_)
    --> p : Space × Space;  q : p ∉ (fun x => (x i, x j)) '' tsupport f
    --> ⊢ Function.uncurry (fun y w => g y * (g w * H y w)) p = 0
    have : H p.1 p.2 = 0 := image_eq_zero_of_notMem_tsupport (f := f) fun m => q ⟨_, m, by simp [h]⟩
    simp [Function.uncurry, this]
  have Z : ∫ y, ∫ w, g y * (g w * H y w) = 0 := by
    have := integral_integral_swap I
    --> this : ∫ (x : Space) (y : Space), g x * (g y * H x y) = ∫ (y : Space) (x : Space), g x * (g y * H x y)
    conv_rhs at this => enter [2, w, 2, y]; rw [an, mul_left_comm]
    --> this : ∫ (x : Space) (y : Space), g x * (g y * H x y) = ∫ (w : Space) (y : Space), g w * (g y * -H w y)
    simp only [mul_neg, integral_neg] at this; /-> this : ∫ (x : Space) (y : Space), g x * (g y * H x y) = -∫ (a : Space) (a_1 : Space), g a * (g a_1 * H a a_1) -/ linarith
  trans (ip g (fun y => f (ins i z y)) * g (ins i z 0 j)) * ∫ y, ∫ w, g y * (g w * H y w)
  --> ⊢ … = (ip g fun y => f (ins i z y)) * g (ins i z 0 j) * ∫ (y : Space) (w : Space), g y * (g w * H y w)
  · rw [← integral_const_mul]; dsimp only; congr 1; ext y
    --> y : Space  ⊢ … = … * ∫ (w : Space), g y * (g w * H y w)
    rw [Pji, Pj, ahy i j h.symm z y 0, integral_const_mul]; simp only [ip, H]; /-> ⊢ (g y * ∫ (x : Space), g x * f (ins i z x)) * (g (ins i z 0 j) * ∫ (x : Space), g x * f (update (ins i z y) j x)) = (∫ (x : Space), g x * f (ins i z x)) * g (ins i z 0 j) * (g y * ∫ (a : Space), g a * f (update (ins i z y) j a)) -/ ring
  --> ⊢ (ip g fun y => f (ins i z y)) * g (ins i z 0 j) * ∫ (y : Space) (w : Space), g y * (g w * H y w) = 0 z
  · simp [Z]
lemma Pjs {g} (l : L2 g) (k : Continuous g) (s : Continuous f) (c : HasCompactSupport f) (i) : HI (fun z => ip g (fun y => f (ins i z y))^2) (ip (Pj g f i) f) :=
  (((Pjl l k s c i).hi (s.memLp_of_hasCompactSupport c)).sl i).to (fun z => by simp only [Pji, mul_right_comm (g _), integral_mul_const, pow_two]; rfl) rfl
lemma pauli {g} (l : L2 g) (k : Continuous g) (s : Continuous f) (c : HasCompactSupport f) (N : ip f f = 1) {m} (P : Pauli m f) : ∑ i, ip (Pj g f i) f ≤ 2 * ip g g := by
  have L := Pjl l k s c
  --> L : ∀ (i : Fin (n + 1)), L2 (Pj g f i)
  have M : L2 f := s.memLp_of_hasCompactSupport c
  have d (i) : ip (Pj g f i) (Pj g f i) = ip g g * ip (Pj g f i) f := by
    rw [← ((L i).sq.sl i).2, ← ((Pjs l k s c i).mul _).2]; /-> ⊢ ∫ (x : Cf n), (fun z => ∫ (y : Space), Pj g f i (ins i z y) ^ 2) x = ∫ (x : Cf n), (fun x => ip g g * (ip g fun y => f (ins i x y)) ^ 2) x -/ simp only [Pji, mul_pow, integral_mul_const, l.sq.2]
  have K (S : Finset (Fin (n+1))) (h : ∀ i ∈ S, ∀ j ∈ S, (i.val < m ↔ j.val < m)) : ∑ i ∈ S, ip (Pj g f i) f ≤ ip g g := by
    have A : HI (fun x => (∑ i ∈ S, Pj g f i x)^2) (ip g g * ∑ i ∈ S, ip (Pj g f i) f) := (HI.sum S fun i _ => HI.sum S fun j _ => (L i).hi (L j)).to (fun x => by rw [pow_two, sum_mul_sum]) (by
      --> ⊢ ip g g * ∑ i ∈ S, ip (Pj g f i) f = ∑ i ∈ S, ∑ i_1 ∈ S, ip (Pj g f i) (Pj g f i_1)
      rw [mul_sum]; refine sum_congr rfl fun i a => ?_
      --> i : Fin (n + 1);  a : i ∈ S  ⊢ ip g g * ip (Pj g f i) f = ∑ i_1 ∈ S, ip (Pj g f i) (Pj g f i_1)
      rw [sum_eq_single_of_mem i a fun j b e => Pjo l k s c e.symm (P i j e.symm (h i a j b)), d])
    have B := HI.sum S fun i _ => (L i).hi M
    --> B : HI (fun x => ∑ i ∈ S, Pj g f i x * f x) (∑ i ∈ S, ip (Pj g f i) f)
    generalize ∑ i ∈ S, ip (Pj g f i) f = t at *
    --> t : ℝ;  A : HI (fun x => (∑ i ∈ S, Pj g f i x) ^ 2) (ip g g * t)
    --> B : HI (fun x => ∑ i ∈ S, Pj g f i x * f x) t  ⊢ t ≤ ip g g
    have := (B.mul (2*t)).le (A.add (M.sq.mul (t^2))) fun x => by rw [← sum_mul]; /-> x : Cf (n + 1)  ⊢ 2 * t * ((∑ i ∈ S, Pj g f i x) * f x) ≤ (∑ i ∈ S, Pj g f i x) ^ 2 + t ^ 2 * f x ^ 2 -/ nlinarith [sq_nonneg (∑ i ∈ S, Pj g f i x - t * f x)]
    --> this : 2 * t * t ≤ ip g g * t + t ^ 2 * ip f f
    rw [N] at this; by_contra! q; /-> this : 2 * t * t ≤ ip g g * t + t ^ 2 * 1;  q : ip g g < t  ⊢ False -/ nlinarith [ip0 g]
  rw [← sum_filter_add_sum_filter_not univ (fun i : Fin (n+1) => i.val < m), two_mul]
  --> ⊢ ∑ x with ↑x < m, ip (Pj g f x) f + ∑ x with ¬↑x < m, ip (Pj g f x) f ≤ ip g g + ip g g
  apply add_le_add <;> apply K <;> simp only [mem_filter] <;> tauto
end
lemma nucs (x : Space) : (nuclei.map fun n => n.1 / ‖x - n.2‖).sum = ∑ A ∈ range 8, Zn A / ‖x - RR A‖ := by
  have e (A) : RR A = !₂[Rn A 0, Rn A 1, Rn A 2] := by ext d; /-> d : Fin 3  ⊢ (RR A).ofLp d = !₂[Rn A 0, Rn A 1, Rn A 2].ofLp d -/ fin_cases d <;> rfl
  simp [nuclei, sum_range_succ, e, Rn, Zn, add_assoc]
lemma nucr : nuclearRepulsion nuclei = EN := by
  have e (A) : RR A = !₂[Rn A 0, Rn A 1, Rn A 2] := by ext d; fin_cases d <;> rfl
  have f (A B) : √(dR A B) = ‖RR A - RR B‖ := by rw [dR, ← ptd, Real.sqrt_sq (norm_nonneg _)]; /-> ⊢ ‖pt (Rn A) - pt (Rn B)‖ = ‖RR A - RR B‖ -/ rfl
  have : nuclei = (List.range 8).map fun A => (Zn A, RR A) := by simp [nuclei, List.range_succ, e, Rn, Zn]
  simp [this, EN, f, List.range_succ, nuclearRepulsion, sum_range_succ]; ring
abbrev Mo := molecule 38 19 nuclei
lemma pote (x) : Mo.potential x = ∑ i, (∑ j ∈ Iio i, 1/‖x i-x j‖ - ∑ A ∈ range 8, Zn A/‖x i-RR A‖) + EN := by
  simp only [molecule, coulomb, nucs, nucr]
lemma kine {f : Cf 38 → ℝ} (h : ∀ i, Nice (ei i) f) : HI (kinetic Mo.mass f) (∑ i, 1/2 * Kn (ei i) f f) :=
  HI.sum _ fun i _ => ((h i).kin.mul _).to (fun x => by rw [mul_sum]; exact sum_congr rfl fun k _ => by simp only [molecule, D, ei, ee]; ring) rfl

end
section
def Qf (n : ℕ) (x : ℕ → ℝ) (f : ℕ → ℕ → ℝ) := ∑ i ∈ range n, ∑ j ∈ range n, x i * f i j * x j
def dt (n : ℕ) (x y : ℕ → ℝ) := ∑ i ∈ range n, x i * y i
section
variable {n m : ℕ} {x : ℕ → ℝ} {f g : ℕ → ℕ → ℝ}
lemma Qa : Qf n x (fun i j => f i j + g i j) = Qf n x f + Qf n x g := by simp [Qf, mul_add, add_mul, sum_add_distrib]
lemma Qs : Qf n x (fun i j => f i j - g i j) = Qf n x f - Qf n x g := by simp [Qf, mul_sub, sub_mul]
lemma Qm (c) : Qf n x (fun i j => c * f i j) = c * Qf n x f := by simp only [Qf, mul_sum]; exact sc fun _ _ => sc fun _ _ => by ring
lemma Qd (c : ℕ → ℝ) : Qf n x (fun i j => if i = j then c i else 0) = ∑ i ∈ range n, c i * x i^2 := sc fun i h => by simp [h]; ring
lemma Qr (c : ℕ → ℝ) : Qf n x (fun i j => ∑ e ∈ range m, c e * f e i * f e j) = ∑ e ∈ range m, c e * dt n x (fun i => f e i)^2 := by
  simp only [Qf, dt, pow_two, sum_mul_sum]; simp only [mul_sum, sum_mul]
  --> ⊢ ∑ x_1 ∈ range n, ∑ x_2 ∈ range n, ∑ i ∈ range m, x x_1 * (c i * f i x_1 * f i x_2) * x x_2 = ∑ x_1 ∈ range m, ∑ x_2 ∈ range n, ∑ i ∈ range n, c x_1 * (x x_2 * f x_1 x_2 * (x i * f x_1 i))
  rw [sum_comm (s := range m)]; refine sc fun _ _ => ?_; rw [sum_comm]; /-> x✝ : x✝¹ < n  ⊢ ∑ y ∈ range m, ∑ x_1 ∈ range n, x x✝¹ * (c y * f y x✝¹ * f y x_1) * x x_1 = ∑ x_1 ∈ range m, ∑ i ∈ range n, c x_1 * (x x✝¹ * f x_1 x✝¹ * (x i * f x_1 i)) -/ exact sc fun _ _ => sc fun _ _ => by ring
lemma Qi {u v : ℕ → Space → ℝ} (a : ∀ i, L2 (u i)) (b : ∀ i, L2 (v i)) (e : ∀ i j, ip (u i) (v j) = f i j) : Qf n x f = ip (lin n x u) (lin n x v) := by
  rw [ipl (fun i _ => a i) (.lin fun i _ => b i)]; refine sc fun i _ => ?_
  --> i : ℕ;  x✝ : i < n  ⊢ ∑ j ∈ range n, x i * f i j * x j = x i * ip (u i) (lin n x v)
  rw [ipr (fun i _ => b i) (a i), mul_sum]; /-> ⊢ ∑ j ∈ range n, x i * f i j * x j = ∑ i_1 ∈ range n, x i * (x i_1 * ip (u i) (v i_1)) -/ exact sc fun _ _ => by rw [e]; /-> x✝ : x✝¹ < n  ⊢ x i * f i x✝¹ * x x✝¹ = x i * (x x✝¹ * f i x✝¹) -/ ring
lemma dts (y : ℕ → ℝ) : dt n x (fun i => ∑ j ∈ range m, f i j * y j) = ∑ j ∈ range m, dt n x (fun i => f i j) * y j := by
  simp only [dt, mul_sum, sum_mul, mul_assoc]; exact sum_comm
end
def gb (p : ℕ) := G (ba p) (pt (bP p))
def lg (p : ℕ) := LG (ba p) (pt (bP p))
def fam (t p : ℕ) := if t = 0 then gb p else if t = 1 then lg p else fun x => U x * gb p x
def el (c : ℕ → ℕ → ℝ) (x : Space) := ∑ t ∈ range 3, ∑ p ∈ range nb, c t p * fam t p x
lemma elc (c) : Continuous (el c) := by
  have this (t p) : Continuous (fam t p) := by unfold fam gb lg LG f1; /-> ⊢ Continuous (if t = 0 then G (ba p) (pt (bP p)) else if t = 1 then fun x => (6 * ba p - 4 * ba p ^ 2 * ‖x - pt (bP p)‖ ^ 2) * G (ba p) (pt (bP p)) x else fun x => U x * G (ba p) (pt (bP p)) x) -/ split_ifs <;> fun_prop
  unfold el; /-> ⊢ Continuous fun x => ∑ t ∈ range 3, ∑ p ∈ range nb, c t p * fam t p x -/ fun_prop
def Hf (r : Space → ℝ) := 0.499936 * Kn ee r r - ip (fun x => U x * r x) r - rho * ip r r
lemma dBe (p q) : ‖pt (bP p) - pt (bP q)‖^2 = dB p q := ptd _ _
lemma midp (a b f g) : mid a b (pt f) (pt g) = pt fun d => md a b (f d) (g d) := rfl
lemma quad {i} {f g : Space → ℝ} (a : L2 f) (b : L2 g) (y v : ℝ) : CI i (fun x => (v * f x + y * g x)^2) = v^2 * CI i (fun x => f x^2) + 2*v*y*CI i (fun x => g x * f x) + y^2 * CI i (fun x => g x^2) := by
  simp only [CI, ← integral_const_mul]
  --> ⊢ ∫ (x : Space) in Ce i, (v * f x + y * g x) ^ 2 = ((∫ (a : Space) in Ce i, v ^ 2 * f a ^ 2) + ∫ (a : Space) in Ce i, 2 * v * y * (g a * f a)) + ∫ (a : Space) in Ce i, y ^ 2 * g a ^ 2
  rw [← integral_add (a.sq.mul _).1.integrableOn ((b.hi a).mul _).1.integrableOn, ← integral_add ((a.sq.mul _).add ((b.hi a).mul _)).1.integrableOn (b.sq.mul _).1.integrableOn]
  --> ⊢ … = ∫ (a : Space) in Ce i, v ^ 2 * f a ^ 2 + 2 * v * y * (g a * f a) + y ^ 2 * g a ^ 2
  congr 1; ext; /-> x✝ : Space  ⊢ (v * f x✝ + y * g x✝) ^ 2 = v ^ 2 * f x✝ ^ 2 + 2 * v * y * (g x✝ * f x✝) + y ^ 2 * g x✝ ^ 2 -/ ring
def Va (r : Space → ℝ) (i : ℕ) := CI i (fun x => r x^2) - hh i^3 * mm r i^2
section
variable (F : Facts)
include F
lemma ba0 {p} (h : p < nb) : 0 < ba p := F.2.2.2.2.2.2.2.2.2.2.2.1.2.2.2.2.1 p h
lemma lapb (p) (h : p < nb) : Lap (gb p) (lg p) := lapG (ba0 F h) _
lemma gb2 (p) (h : p < nb) : L2 (gb p) := (lapb F p h).n.l
lemma Ubd (x) : |U x| ≤ ∑ u ∈ range nU, |uc u| := (abs_sum_le_sum_abs _ _).trans <| sl fun u h => by
  --> ⊢ |uc u * (fun u => G (ub u) (RR (uA u))) u x| ≤ |uc u|
  rw [abs_mul, abs_of_pos (Gp _ _ _)]; /-> ⊢ |uc u| * G (ub u) (RR (uA u)) x ≤ |uc u| -/ exact mul_le_of_le_one_right (abs_nonneg _) (G1 (ub0 F h).le _ _)
lemma Ul {r} (h : L2 r) : L2 fun x => U x * r x := h.bd Uc.measurable _ (Ubd F)
lemma faml (t) {p} (h : p < nb) : L2 (fam t p) := by unfold fam; split_ifs; /-> h✝ : t = 0  ⊢ L2 (gb p) -/ exacts [gb2 F p h, (lapb F p h).m, Ul F (gb2 F p h)]
lemma ell (c) : L2 (el c) := L2.sum _ fun t _ => L2.lin fun p h => faml F t h
lemma ipe {g} (l : L2 g) (c) : ip (el c) g = ∑ t ∈ range 3, ∑ p ∈ range nb, c t p * ip (fam t p) g :=
  (HI.to (HI.rs fun t _ => HI.rs fun p h => ((faml F t h).hi l).mul _) (by simp only [el, sum_mul, mul_assoc, implies_true]) rfl).2
lemma gU {t p q} (a : t < 2) (h : p < nb) (k : q < nb) : ip (fam t p) (fam 2 q) = GU t p q := by
  have A (b Q) (z : 0 < b) : HI (fun x => fam t p x * G b Q x) (oo t (ba p) b (‖pt (bP p) - Q‖^2)) := by
    interval_cases t; /-> a : 0 < 2  ⊢ HI (fun x => fam 0 p x * G b Q x) (oo 0 (ba p) b (‖pt (bP p) - Q‖ ^ 2)) -/ exacts [hGG (add_pos (ba0 F h) z) _ _, hLG (add_pos (ba0 F h) z) _ _]
  refine ((HI.rs fun u z => (A _ (pt (mu q u)) (add_pos (ba0 F k) (ub0 F z))).mul (ku q u)).to (fun x => ?_) (by simp only [GU, ptd])).2
  --> x : Space
  --> ⊢ fam t p x * fam 2 q x = ∑ i ∈ range nU, ku q i * (fam t p x * G (ba q + ub i) (pt (mu q i)) x)
  change _ * (U x * gb q x) = _
  --> ⊢ fam t p x * (U x * gb q x) = ∑ i ∈ range nU, ku q i * (fam t p x * G (ba q + ub i) (pt (mu q i)) x)
  rw [U, lin, sum_mul, mul_sum]; refine sc fun u z => ?_
  --> u : ℕ;  z : u < nU
  --> ⊢ fam t p x * (uc u * G (ub u) (RR (uA u)) x * gb q x) = ku q u * (fam t p x * G (ba q + ub u) (pt (mu q u)) x)
  rw [mul_assoc, mul_comm _ (gb q x), gb, Gmul (add_pos (ba0 F k) (ub0 F z)), RR, ptd, midp, ku, dU]; unfold mu; /-> ⊢ fam t p x * (uc u * (exp (-red (ba q) (ub u) * ∑ d ∈ range 3, (bP q d - Rn (uA u) d) ^ 2) * G (ba q + ub u) (pt fun d => md (ba q) (ub u) (bP q d) (Rn (uA u) d)) x)) = uc u * exp (-red (ba q) (ub u) * ∑ d ∈ range 3, (bP q d - Rn (uA u) d) ^ 2) * (fam t p x * G (ba q + ub u) (pt fun d => md (ba q) (ub u) (bP q d) (Rn (uA u) d)) x) -/ ring
lemma gUU {p q} (h : p < nb) (k : q < nb) : ip (fam 2 p) (fam 2 q) = U2 p q := by
  have s := add_pos (ba0 F h) (ba0 F k)
  --> s : 0 < ba p + ba q
  have A {s a b : ℝ} (M A B) (x : 0 < s) (y : 0 < a) (z : 0 < b) : HI (fun x => G s M x * G a A x * G b B x) (pw (Real.pi/(s+a+b)) * (exp (-(a*b*‖A-B‖^2)/(s+a+b)) * exp (-s/(s+a+b)*(a*‖M-A‖^2+b*‖M-B‖^2)))) := by
    refine ((hGG (add_pos (add_pos x y) z) (mid s a M A) B).mul (exp (-red s a * ‖M-A‖^2))).to (fun _ => by rw [Gmul (add_pos x y), mul_assoc]) ?_
    --> ⊢ pw (Real.pi / (s + a + b)) * … = exp (-red s a * ‖M - A‖ ^ 2) * ov (s + a) b (‖mid s a M A - B‖ ^ 2)
    rw [ov, mul_left_comm _ (pw _)]; simp only [← Real.exp_add]; congr 2; simp [ns, red, mid, md]; field_simp; ring
  refine (((HI.rs fun u a => HI.rs (n := u+1) fun v b => (A (mid (ba p) (ba q) (pt (bP p)) (pt (bP q))) (RR (uA u)) (RR (uA v)) s (ub0 F a) (ub0 F (by omega : v < nU))).mul (wt u v * uc u * uc v)).mul (exp (-red (ba p) (ba q) * dB p q))).to (fun x => ?_) ?_).2
  --> x : Space
  --> ⊢ fam 2 p x * fam 2 q x = exp (-red (ba p) (ba q) * dB p q) * ∑ i ∈ range nU, ∑ i_1 ∈ range (i + 1), wt i i_1 * uc i * uc i_1 * (G (ba p + ba q) (mid (ba p) (ba q) (pt (bP p)) (pt (bP q))) x * G (ub i) (RR (uA i)) x * G (ub i_1) (RR (uA i_1)) x)
  · change (U x * gb p x) * (U x * gb q x) = _
    --> ⊢ U x * gb p x * (U x * gb q x) = …
    rw [mul_mul_mul_comm, gb, gb, Gmul s, dBe, U, lin, sum_mul_sum, tri _ _ fun _ _ => mul_comm _ _]
    --> ⊢ (∑ i ∈ range nU, ∑ j ∈ range (i + 1), wt i j * (uc i * G (ub i) (RR (uA i)) x * (uc j * G (ub j) (RR (uA j)) x))) * (exp (-red (ba p) (ba q) * dB p q) * …) = exp (-red (ba p) (ba q) * dB p q) * ∑ i ∈ range nU, ∑ i_1 ∈ range (i + 1), wt i i_1 * uc i * uc i_1 * (G (ba p + ba q) (mid (ba p) (ba q) (pt (bP p)) (pt (bP q))) x * G (ub i) (RR (uA i)) x * G (ub i_1) (RR (uA i_1)) x)
    simp only [sum_mul, mul_sum]; /-> ⊢ ∑ x_1 ∈ range nU, ∑ i ∈ range (x_1 + 1), wt x_1 i * (uc x_1 * G (ub x_1) (RR (uA x_1)) x * (uc i * G (ub i) (RR (uA i)) x)) * … = ∑ x_1 ∈ range nU, ∑ i ∈ range (x_1 + 1), exp (-red (ba p) (ba q) * dB p q) * (wt x_1 i * uc x_1 * uc i * (… * G (ub x_1) (RR (uA x_1)) x * G (ub i) (RR (uA i)) x)) -/ exact sc fun _ _ => sc fun _ _ => by ring
  · simp only [U2]; congr 1; refine sc fun u _ => sc fun v b => ?_
    --> u : ℕ;  x✝ : u < nU;  v : ℕ;  b : v < u + 1  ⊢ (long)
    simp only [P3, X3, if_pos b, dR, RR, midp, ptd, t3, ba, mul_assoc]
lemma gram {t s p q} (a : t < 3) (b : s < 3) (h : p < nb) (k : q < nb) : ip (fam t p) (fam s q) = Gr t p s q := by
  have z := add_pos (ba0 F h) (ba0 F k)
  --> z : 0 < ba p + ba q
  interval_cases t <;> interval_cases s <;> norm_num [Gr, oo, ← dBe]
  --> a b : 0 < 3  ⊢ ip (fam 0 p) (fam 0 q) = ov (ba p) (ba q) (‖pt (bP p) - pt (bP q)‖ ^ 2)
  · exact (hGG z _ _).2
  --> a : 0 < 3;  b : 1 < 3
  --> ⊢ ip (fam 0 p) (fam 1 q) = ov (ba p) (ba q) (‖pt (bP p) - pt (bP q)‖ ^ 2) * f1 (red (ba p) (ba q)) (‖pt (bP p) - pt (bP q)‖ ^ 2)
  · rw [ipc]; refine (hLG (add_pos (ba0 F k) (ba0 F h)) _ _).2.trans ?_
    --> ⊢ ov (ba q) (ba p) (‖pt (bP q) - pt (bP p)‖ ^ 2) * f1 (red (ba q) (ba p)) (‖pt (bP q) - pt (bP p)‖ ^ 2) = …
    simp only [ov, red, add_comm (ba q), mul_comm (ba q), norm_sub_rev (pt (bP q))]
  --> a : 0 < 3;  b : 2 < 3  ⊢ ip (fam 0 p) (fam 2 q) = GU 0 p q
  · exact gU F (by omega) h k
  --> a : 1 < 3;  b : 0 < 3
  --> ⊢ ip (fam 1 p) (fam 0 q) = ov (ba p) (ba q) (‖pt (bP p) - pt (bP q)‖ ^ 2) * f1 (red (ba p) (ba q)) (‖pt (bP p) - pt (bP q)‖ ^ 2)
  · exact (hLG z _ _).2
  --> a b : 1 < 3
  --> ⊢ ip (fam 1 p) (fam 1 q) = ov (ba p) (ba q) (‖pt (bP p) - pt (bP q)‖ ^ 2) * f2 (red (ba p) (ba q)) (‖pt (bP p) - pt (bP q)‖ ^ 2)
  · exact (hLL z _ _).2
  --> a : 1 < 3;  b : 2 < 3  ⊢ ip (fam 1 p) (fam 2 q) = GU 1 p q
  · exact gU F (by omega) h k
  --> a : 2 < 3;  b : 0 < 3  ⊢ ip (fam 2 p) (fam 0 q) = GU 0 q p
  · rw [ipc]; /-> ⊢ ip (fam 0 q) (fam 2 p) = GU 0 q p -/ exact gU F (by omega) k h
  --> a : 2 < 3;  b : 1 < 3  ⊢ ip (fam 2 p) (fam 1 q) = GU 1 q p
  · rw [ipc]; /-> ⊢ ip (fam 1 q) (fam 2 p) = GU 1 q p -/ exact gU F (by omega) k h
  --> a b : 2 < 3  ⊢ ip (fam 2 p) (fam 2 q) = UU (max p q) (min p q)
  · rcases le_total p q with l | l <;> simp [UU, l]
    --> l : p ≤ q  ⊢ ip (fam 2 p) (fam 2 q) = U2 q p
    · rw [ipc]; /-> ⊢ ip (fam 2 q) (fam 2 p) = U2 q p -/ exact gUU F k h
    --> l : q ≤ p  ⊢ ip (fam 2 p) (fam 2 q) = U2 p q
    · exact gUU F h k
lemma ipee (c d) : ip (el c) (el d) = ∑ t ∈ range 3, ∑ p ∈ range nb, c t p * ∑ s ∈ range 3, ∑ q ∈ range nb, d s q * Gr t p s q := by
  rw [ipe F (ell F d)]; refine sc fun t a => sc fun p h => ?_
  --> t : ℕ;  a : t < 3;  p : ℕ;  h : p < nb
  --> ⊢ c t p * ip (fam t p) (el d) = c t p * ∑ s ∈ range 3, ∑ q ∈ range nb, d s q * Gr t p s q
  rw [ipc, ipe F (faml F t h)]; congr 1; /-> ⊢ ∑ t_1 ∈ range 3, ∑ p_1 ∈ range nb, d t_1 p_1 * ip (fam t_1 p_1) (fam t p) = … -/ exact sc fun s b => sc fun q k => by rw [ipc, gram F a b h k]
lemma mma {i} (h : i < nN) {f g : Space → ℝ} (a : Continuous f) (b : Continuous g) (v y : ℝ) : mm (fun x => v * f x + y * g x) i = v * mm f i + y * mm g i := by
  simp only [mm, CIe h]; rw [integral_add (cubei _ _ (by fun_prop)) (cubei _ _ (by fun_prop))]; simp only [integral_const_mul]; /-> ⊢ ((v * ∫ (a : Space) in cube (fun d => lo i ↑d) (hh i), f a) + y * ∫ (a : Space) in cube (fun d => lo i ↑d) (hh i), g a) / hh i ^ 3 = v * ((∫ (a : Space) in cube (fun d => lo i ↑d) (hh i), f a) / hh i ^ 3) + y * ((∫ (a : Space) in cube (fun d => lo i ↑d) (hh i), g a) / hh i ^ 3) -/ ring
lemma mml {i} (h : i < nN) {f : ℕ → Space → ℝ} (a : ∀ p, Continuous (f p)) (n c) : mm (lin n c f) i = ∑ p ∈ range n, c p * mm (f p) i := by
  simp only [mm, CIe h, lin]; rw [integral_finset_sum _ fun _ _ => cubei _ _ (by fun_prop)]; /-> ⊢ (∑ i_1 ∈ range n, ∫ (a : Space) in cube (fun d => lo i ↑d) (hh i), c i_1 * f i_1 a) / hh i ^ 3 = ∑ x ∈ range n, c x * ((∫ (x_1 : Space) in cube (fun d => lo i ↑d) (hh i), f x x_1) / hh i ^ 3) -/ simp only [integral_const_mul, sum_div, mul_div_assoc]
lemma CIG {i a} (h : i < nN) (k : 0 < a) (p) : CI i (G a (pt (bP p))) = gi i a p := by
  rw [CIe h, cubeG _ (hh1 F h) k, gi, Finset.prod_range]; /-> ⊢ ∏ d, m1 a (lo i ↑d - (pt (bP p)).ofLp d) (hh i) = ∏ i_1, m1 a (lo i ↑i_1 - bP p ↑i_1) (hh i) -/ rfl
lemma mmg {i p} (h : i < nN) (k : p < nb) : mm (gb p) i = BM i p := by rw [mm, gb, CIG F h (ba0 F k), BM]
lemma Va0 {i r} (h : i < nN) (c : Continuous r) : 0 ≤ Va r i := by
  have p := hh1 F h
  --> p : 0 < hh i
  have := integral_mono (μ := volume.restrict (cube (fun d => lo i d) (hh i))) (f := fun x => 2*mm r i * r x) (g := fun x => r x^2 + mm r i^2) (cubei _ _ (by fun_prop)) (cubei _ _ (by fun_prop)) fun x => by dsimp only; /-> x : Space  ⊢ 2 * mm r i * r x ≤ r x ^ 2 + mm r i ^ 2 -/ nlinarith [sq_nonneg (r x - mm r i)]
  --> this : ∫ (x : Space) in cube (fun d => lo i ↑d) (hh i), 2 * mm r i * r x ≤ ∫ (x : Space) in cube (fun d => lo i ↑d) (hh i), r x ^ 2 + mm r i ^ 2
  rw [integral_add (cubei _ _ (by fun_prop)) (cubei _ _ (by fun_prop)), cube1 _ p, integral_const_mul, ← CIe h, ← CIe h, show CI i r = hh i^3 * mm r i by unfold mm; field_simp] at this
  --> this : 2 * mm r i * (hh i ^ 3 * mm r i) ≤ (CI i fun a => r a ^ 2) + hh i ^ 3 * mm r i ^ 2
  unfold Va; /-> ⊢ 0 ≤ (CI i fun x => r x ^ 2) - hh i ^ 3 * mm r i ^ 2 -/ linarith
lemma chi {r} (n : Nice ee r) {p} (h : p < nc) (y : ℝ) : 2 * (y * dt nN (mm r) fun i => hh i^3 * BM i p) ≤ 2 * (y * ip (gb p) r) + ∑ i ∈ range nN, nv i p * Va r i + nv nN p * CI nN (fun x => r x^2) + dd p * y^2 := by
  have k : p < nb := h.trans_le F.2.2.2.2.2.2.2.2.2.2.2.1.2.2.1
  have b := add_pos (ba0 F k) (ba0 F k)
  --> b : 0 < ba p + ba p
  have l := gb2 F p k
  --> l : L2 (gb p)
  have c := n.s.continuous
  --> c : Continuous r
  have d : Continuous (gb p) := Gc _ _
  have B (i) (h : i < nN) : CI i (fun x => gb p x^2) = B2 i p := by rw [B2, ← CIG F h b]; congr 1; ext; /-> x✝ : Space  ⊢ gb p x✝ ^ 2 = G (ba p + ba p) (pt (bP p)) x✝ -/ rw [Gadd, pow_two, gb]
  have A := sl (n := nN) (f := fun i => 2*y*(mm r i * (hh i^3 * BM i p))) (g := fun i => 2*y*CI i (fun x => gb p x * r x) + nv i p * Va r i + y^2 * ((B2 i p - hh i^3 * BM i p^2)/nv i p)) fun i a => by
    --> i : ℕ;  a : i < nN
    --> ⊢ 2 * y * (mm r i * (hh i ^ 3 * BM i p)) ≤ (2 * y * CI i fun x => gb p x * r x) + nv i p * Va r i + y ^ 2 * ((B2 i p - hh i ^ 3 * BM i p ^ 2) / nv i p)
    have v := F.2.2.2.2.2.2.2.2.2.2.2.1.2.2.2.2.2.1 i (by omega) p h
    --> v : 0 < nv i p
    have := Va0 F a (r := fun x => nv i p * r x + y * gb p x) (by fun_prop)
    --> this : 0 ≤ Va (fun x => nv i p * r x + y * gb p x) i
    rw [Va, quad n.l l, mma F a c d, mmg F a k, B i a] at this
    --> this : 0 ≤ ((nv i p ^ 2 * CI i fun x => r x ^ 2) + 2 * nv i p * y * CI i fun x => gb p x * r x) + y ^ 2 * B2 i p - hh i ^ 3 * (nv i p * mm r i + y * BM i p) ^ 2
    unfold Va; field_simp; /-> ⊢ 2 * y * mm r i * hh i ^ 3 * BM i p * nv i p ≤ nv i p * (… + nv i p * ((CI i fun x => r x ^ 2) - mm r i ^ 2 * hh i ^ 3)) + y ^ 2 * (B2 i p - hh i ^ 3 * BM i p ^ 2) -/ linarith
  --> A : ∑ i ∈ range nN, 2 * y * (mm r i * (hh i ^ 3 * BM i p)) ≤ ∑ i ∈ range nN, ((2 * y * CI i fun x => gb p x * r x) + nv i p * Va r i + y ^ 2 * ((B2 i p - hh i ^ 3 * BM i p ^ 2) / nv i p))
  have v := F.2.2.2.2.2.2.2.2.2.2.2.1.2.2.2.2.2.1 nN (by omega) p h
  --> v : 0 < nv nN p
  have E : 0 ≤ 2*y*CI nN (fun x => gb p x * r x) + nv nN p * CI nN (fun x => r x^2) + y^2 * (CI nN (fun x => gb p x^2)/nv nN p) := by
    have : 0 ≤ CI nN fun x => (nv nN p * r x + y * gb p x)^2 := integral_nonneg fun _ => sq_nonneg _
    rw [quad n.l l] at this; field_simp; /-> this : 0 ≤ ((nv nN p ^ 2 * CI nN fun x => r x ^ 2) + 2 * nv nN p * y * CI nN fun x => gb p x * r x) + y ^ 2 * CI nN fun x => gb p x ^ 2  ⊢ 0 * nv nN p ≤ nv nN p * … + y ^ 2 * CI nN fun x => gb p x ^ 2 -/ linarith
  have C : HI (fun x => gb p x^2) (ov (ba p) (ba p) 0) := (hGG b _ _).to (fun _ => pow_two _) (by simp)
  rw [dd, ← cells F C, sc B, add_sub_cancel_left, ← cells F (l.hi n.l), dt]
  --> ⊢ 2 * (y * ∑ i ∈ range nN, mm r i * (hh i ^ 3 * BM i p)) ≤ (2 * (y * ((∑ i ∈ range nN, CI i fun x => gb p x * r x) + CI nN fun x => gb p x * r x)) + ∑ i ∈ range nN, nv i p * Va r i + nv nN p * CI nN fun x => r x ^ 2) + (∑ i ∈ range nN, (B2 i p - hh i ^ 3 * BM i p ^ 2) / nv i p + (CI nN fun x => gb p x ^ 2) / nv nN p) * y ^ 2
  simp only [sum_add_distrib, ← mul_sum] at A; /-> A : 2 * y * ∑ i ∈ range nN, mm r i * (hh i ^ 3 * BM i p) ≤ (2 * y * ∑ i ∈ range nN, CI i fun x => gb p x * r x) + ∑ x ∈ range nN, nv x p * Va r x + y ^ 2 * ∑ i ∈ range nN, (B2 i p - hh i ^ 3 * BM i p ^ 2) / nv i p -/ linarith
omit F in lemma aeR : ∀ᵐ x : Space, ∀ A, x ≠ RR A := ae_all_iff.2 fun A => Measure.ae_ne _ _
lemma crude1 {r} (n : Nice ee r) : tau * Kn ee r r + ∑ p ∈ range nc, ∑ i ∈ range nN, nv i p * Va r i + ∑ p ∈ range nc, nv nN p * CI nN (fun x => r x^2) ≤ Hf r + ∑ i ∈ range nN, VV i * hh i^3 * mm r i^2 := by
  choose b l H using fun A => hardy n (fun x => x - RR A) (by fun_prop) (fun _ _ _ => add_sub_right_comm _ _ _)
  --> b : ℕ → ℝ;  l : ∀ (A : ℕ), b A ≤ 4 * Kn ee r r
  --> H : ∀ (A : ℕ), HI (fun x => r x ^ 2 / ‖x - RR A‖ ^ 2) (b A)
  have I := (((Ul F n.l).hi n.l).add (n.l.sq.mul rho)).sub (HI.rs (n := 8) fun A _ => (H A).mul (e2 A))
  --> I : HI (fun x => U x * r x * r x + rho * r x ^ 2 - ∑ i ∈ range 8, e2 i * (r x ^ 2 / ‖x - RR i‖ ^ 2)) (ip (fun x => U x * r x) r + rho * ip r r - ∑ i ∈ range 8, e2 i * b i)
  have A := cells F I
  --> A : ((∑ i ∈ range nN, CI i fun x => U x * r x * r x + rho * r x ^ 2 - ∑ i ∈ range 8, e2 i * (r x ^ 2 / ‖x - RR i‖ ^ 2)) + CI nN fun x => U x * r x * r x + rho * r x ^ 2 - ∑ i ∈ range 8, e2 i * (r x ^ 2 / ‖x - RR i‖ ^ 2)) = ip (fun x => U x * r x) r + rho * ip r r - ∑ i ∈ range 8, e2 i * b i
  rw [← sum_range_succ (CI · _)] at A
  --> A : (∑ x ∈ range (nN + 1), CI x …) = …
  have A := A.ge.trans (sl (g := fun i => VV i * CI i fun x => r x^2) fun i h => by
    --> i : ℕ;  h : i < nN + 1
    --> ⊢ (CI i fun x => U x * r x * r x + rho * r x ^ 2 - ∑ i ∈ range 8, e2 i * (r x ^ 2 / ‖x - RR i‖ ^ 2)) ≤ VV i * CI i fun x => r x ^ 2
    simp only [CI]; rw [← integral_const_mul]
    --> ⊢ ∫ (x : Space) in Ce i, … ≤ ∫ (a : Space) in Ce i, VV i * r a ^ 2
    refine setIntegral_mono_on_ae I.1.integrableOn (n.l.sq.mul _).1.integrableOn (Cem i) (aeR.mono fun x z m => ?_)
    --> x : Space;  z : ∀ (A : ℕ), x ≠ RR A;  m : x ∈ Ce i
    --> ⊢ U x * r x * r x + rho * r x ^ 2 - ∑ i ∈ range 8, e2 i * (r x ^ 2 / ‖x - RR i‖ ^ 2) ≤ VV i * r x ^ 2
    have := mul_le_mul_of_nonneg_right (rad2 F h m z) (sq_nonneg (r x))
    --> this : (U x + rho) * r x ^ 2 ≤ (VV i + ∑ A ∈ range 8, e2 A * (1 / ‖x - RR A‖ ^ 2)) * r x ^ 2
    simp only [add_mul, sum_mul, mul_assoc, one_div_mul_eq_div] at this; /-> this : U x * r x ^ 2 + rho * r x ^ 2 ≤ VV i * r x ^ 2 + ∑ x_1 ∈ range 8, e2 x_1 * (r x ^ 2 / ‖x - RR x_1‖ ^ 2) -/ linarith)
  --> A : … ≤ ∑ i ∈ range (nN + 1), VV i * CI i fun x => r x ^ 2
  rw [sum_range_succ _ nN] at A
  --> A : … ≤ (∑ x ∈ range nN, VV x * CI x fun x => r x ^ 2) + VV nN * CI nN fun x => r x ^ 2
  have B := sl fun A h => mul_le_mul_of_nonneg_left (l A) (F.2.2.2.2.2.2.2.1.2.2.2.2.2 A h)
  --> B : ∑ i ∈ range 8, e2 i * b i ≤ ∑ i ∈ range 8, e2 i * (4 * Kn ee r r)
  have t := F.2.2.2.2.2.2.2.2.2.2.2.1.2.1
  --> t : 0 ≤ th
  have C := sl (n := nN) (f := fun i => VV i * CI i (fun x => r x^2) + ∑ p ∈ range nc, nv i p * Va r i) (g := fun i => VV i * hh i^3 * mm r i^2 + th * ∑ d, CI i fun x => D r (ee d) x^2) fun i h => by
    --> i : ℕ;  h : i < nN
    --> ⊢ (VV i * CI i fun x => r x ^ 2) + ∑ p ∈ range nc, nv i p * Va r i ≤ VV i * hh i ^ 3 * mm r i ^ 2 + th * ∑ d, CI i fun x => D r (ee d) x ^ 2
    have p := hh1 F h
    --> p : 0 < hh i
    have P : 9.7/hh i^2 * Va r i ≤ ∑ d, CI i fun x => D r (ee d) x^2 := by
      have := poi3 (fun d => lo i d) p n.s
      --> this : hh i ^ 3 * ∫ (x : Space) in cube (fun d => lo i ↑d) (hh i), r x ^ 2 ≤ (∫ (x : Space) in cube (fun d => lo i ↑d) (hh i), r x) ^ 2 + hh i ^ 5 / 9.7 * ∑ d, ∫ (x : Space) in cube (fun d => lo i ↑d) (hh i), D r (ee d) x ^ 2
      simp only [← CIe h] at this; rw [show (9.7:ℝ) = 97/10 by norm_num] at this ⊢; unfold Va mm; field_simp; /-> this : (hh i ^ 3 * CI i fun x => r x ^ 2) ≤ CI i r ^ 2 + hh i ^ 5 / (97 / 10) * ∑ x, CI i fun x_1 => D r (ee x) x_1 ^ 2  ⊢ 97 * ((hh i ^ 3 * CI i fun x => r x ^ 2) - CI i r ^ 2) ≤ 10 * hh i ^ 5 * ∑ x, CI i fun x_1 => D r (ee x) x_1 ^ 2 -/ linarith
    have a := mul_le_mul_of_nonneg_right (F.2.2.2.2.2.2.2.2.2.2.2.2.1.1 i h) (Va0 F h n.s.continuous)
    --> a : (VV i + ∑ p ∈ range nc, nv i p) * Va r i ≤ th * (9.7 / hh i ^ 2) * Va r i
    have b := mul_le_mul_of_nonneg_left P t
    --> l : ∀ (A : ℕ), b✝ A ≤ 4 * Kn ee r r;  H : ∀ (A : ℕ), HI (fun x => r x ^ 2 / ‖x - RR A‖ ^ 2) (b✝ A)
    --> I : HI … (… - ∑ i ∈ range 8, e2 i * b✝ i)
    --> A✝ : (∑ x ∈ range (nN + 1), CI x fun x => U x * r x * r x + rho * r x ^ 2 - ∑ i ∈ range 8, e2 i * (r x ^ 2 / ‖x - RR i‖ ^ 2)) = ip (fun x => U x * r x) r + rho * ip r r - ∑ i ∈ range 8, e2 i * b✝ i
    --> A : … - ∑ i ∈ range 8, e2 i * b✝ i ≤ …
    --> B : ∑ i ∈ range 8, e2 i * b✝ i ≤ ∑ i ∈ range 8, e2 i * (4 * Kn ee r r)
    --> b : th * (9.7 / hh i ^ 2 * Va r i) ≤ th * ∑ d, CI i fun x => D r (ee d) x ^ 2
    rw [← sum_mul]; unfold Va at *; linarith
  --> C : ∑ i ∈ range nN, ((VV i * CI i fun x => r x ^ 2) + ∑ p ∈ range nc, nv i p * Va r i) ≤ ∑ i ∈ range nN, (VV i * hh i ^ 3 * mm r i ^ 2 + th * ∑ d, CI i fun x => D r (ee d) x ^ 2)
  rw [sum_add_distrib, sum_add_distrib, sum_comm, ← mul_sum] at C
  --> C : (∑ x ∈ range nN, VV x * CI x fun x => r x ^ 2) + ∑ y ∈ range nc, ∑ x ∈ range nN, nv x y * Va r x ≤ ∑ x ∈ range nN, VV x * hh x ^ 3 * mm r x ^ 2 + th * ∑ i ∈ range nN, ∑ d, CI i fun x => D r (ee d) x ^ 2
  have E := mul_le_mul_of_nonneg_right (a := CI nN fun x => r x^2) F.2.2.2.2.2.2.2.2.2.2.2.2.1.2 (integral_nonneg fun _ => sq_nonneg _)
  --> E : ((VV nN + ∑ p ∈ range nc, nv nN p) * CI nN fun x => r x ^ 2) ≤ 0 * CI nN fun x => r x ^ 2
  rw [← sum_mul] at B ⊢
  --> B : ∑ i ∈ range 8, e2 i * b i ≤ (∑ i ∈ range 8, e2 i) * (4 * Kn ee r r)
  --> ⊢ (… + (∑ i ∈ range nc, nv nN i) * CI nN fun x => r x ^ 2) ≤ …
  unfold Hf tau; generalize (0.499936:ℝ) = k; /-> k : ℝ  ⊢ ((k - 4 * ∑ A ∈ range 8, e2 A - th) * Kn ee r r + … + …) ≤ k * Kn ee r r - ip (fun x => U x * r x) r - rho * ip r r + … -/ linarith [mul_le_mul_of_nonneg_left (cellk F n) t]
lemma crude {r} (n : Nice ee r) : 0 ≤ Hf r + ∑ j ∈ range nw, 100 * ip (el (ec j)) r^2 := by
  have t := F.2.2.2.2.2.2.2.2.2.2.2.1.1
  --> t : 0 < tau
  obtain ⟨y, hy⟩ : ∃ y : ℕ → ℝ, ∀ j, dt nN (mm r) (fun i => YY i j) = y j := ⟨_, fun _ => rfl⟩
  have Lj (j) := Lap.lin (lapb F) (ww j)
  --> Lj : ∀ (j : ℕ), Lap (lin nb (ww j) gb) (lin nb (ww j) lg)
  have Lw := Lap.lin (n := nw) (fun j _ => Lj j) y
  --> Lw : Lap (lin nw y fun j => lin nb (ww j) gb) (lin nw y fun j => lin nb (ww j) lg)
  have S {i} (h : i < nN) (f : ℕ → ℝ) : ∑ d ∈ range 3, ∑ s ∈ range 2, ds i s * (om (ed i d s) * f (ed i d s)) = ∑ e ∈ range nE, om e * DD e i * f e := by
    rw [← scat F h (ds i) fun e => om e * f e]; /-> ⊢ (∑ e ∈ range nE, om e * f e * ∑ d ∈ range 3, ∑ s ∈ range 2, if ed i d s = e then ds i s else 0) = ∑ e ∈ range nE, om e * DD e i * f e -/ exact sc fun _ _ => mul_right_comm _ _ _
  have A := graph F (n.add Lw.n 1)
  --> A : ∑ e ∈ range nE, om e * Dv (mm fun x => r x + 1 * lin nw y (fun j => lin nb (ww j) gb) x) e ^ 2 ≤ Kn ee (fun x => r x + 1 * lin nw y (fun j => lin nb (ww j) gb) x) fun x => r x + 1 * lin nw y (fun j => lin nb (ww j) gb) x
  rw [Lw.q n, sc (g := fun e => om e * Dv (mm r) e^2 + 2 * (dt nw y (fun j => DB e j) * (om e * Dv (mm r) e)) + om e * dt nw y (fun j => DB e j)^2) fun e h => by
    --> A : … ≤ Kn ee r r + 2 * 1 * ip (lin nw y fun j => lin nb (ww j) lg) r + 1 ^ 2 * ip (lin nw y fun j => lin nb (ww j) lg) (lin nw y fun j => lin nb (ww j) gb)
    --> e : ℕ;  h : e < nE
    --> ⊢ om e * Dv (mm fun x => r x + 1 * lin nw y (fun j => lin nb (ww j) gb) x) e ^ 2 = om e * Dv (mm r) e ^ 2 + 2 * ((dt nw y fun j => DB e j) * (om e * Dv (mm r) e)) + om e * (dt nw y fun j => DB e j) ^ 2
    have d (j) : DB e j = ∑ i ∈ range nN, BW i j * DD e i := by
      rw [sc (n := nN) fun i k => by rw [(F.2.2.2.2.2.2.2.2.2.2.2.2.2.1 e h).2 i k, mul_sum], sum_comm]
      --> ⊢ DB e j = ∑ y ∈ range (ne e), ∑ x ∈ range nN, BW x j * if mem e y = x then dv e y else 0
      exact sc fun s k => by simp [(F.2.2.2.2.2.2.2.2.2.2.2.2.2.1 e h).1 s k, mul_comm]
    suffices k : Dv (mm fun x => r x + 1 * lin nw y (fun j => lin nb (ww j) gb) x) e = Dv (mm r) e + dt nw y (fun j => DB e j) by rw [k]; /-> k : Dv (mm fun x => r x + 1 * lin nw y (fun j => lin nb (ww j) gb) x) e = Dv (mm r) e + dt nw y fun j => DB e j  ⊢ om e * (Dv (mm r) e + dt nw y fun j => DB e j) ^ 2 = … -/ ring
    simp only [d, dts, Dv, ← sum_add_distrib]; refine sc fun i k => ?_
    --> i : ℕ;  k : i < nN
    --> ⊢ mm (fun x => …) i * DD e i = mm r i * DD e i + (dt nw y fun i_1 => BW i i_1) * DD e i
    have := mma F k n.s.continuous Lw.n.s.continuous 1 1
    --> this : mm (fun x => 1 * r x + 1 * lin nw y (fun j => lin nb (ww j) gb) x) i = 1 * mm r i + 1 * mm (lin nw y fun j => lin nb (ww j) gb) i
    simp only [one_mul] at this ⊢
    --> this : mm (fun x => r x + …) i = mm r i + …  ⊢ mm (fun x => r x + …) i * DD e i = …
    rw [this, add_mul, mml F k fun j => (Lj j).n.s.continuous]; congr 2; refine sc fun j _ => ?_
    --> j : ℕ;  x✝ : j < nw  ⊢ y j * mm (lin nb (ww j) gb) i = y j * (fun i_1 => BW i i_1) j
    rw [mml F k (f := gb) fun p => Gc _ _]; congr 1; exact sc fun p a => by rw [mmg F k a]] at A
  --> A : ∑ i ∈ range nE, (om i * Dv (mm r) i ^ 2 + 2 * ((dt nw y fun j => DB i j) * (om i * Dv (mm r) i)) + om i * (dt nw y fun j => DB i j) ^ 2) ≤ Kn ee r r + 2 * 1 * ip (lin nw y fun j => lin nb (ww j) lg) r + 1 ^ 2 * ip (lin nw y fun j => lin nb (ww j) lg) (lin nw y fun j => lin nb (ww j) gb)
  have B := sl fun p h => chi F n h (dt nw y fun j => ec j 0 p)
  --> B : ∑ i ∈ range nc, 2 * ((dt nw y fun j => ec j 0 i) * dt nN (mm r) fun i_1 => hh i_1 ^ 3 * BM i_1 i) ≤ ∑ i ∈ range nc, ((2 * ((dt nw y fun j => ec j 0 i) * ip (gb i) r) + ∑ i_1 ∈ range nN, nv i_1 i * Va r i_1 + nv nN i * CI nN fun x => r x ^ 2) + dd i * (dt nw y fun j => ec j 0 i) ^ 2)
  have P : 0 ≤ Qf nw y _ := F.2.2.2.2.2.2.2.2.2.2.2.2.2.2.2.1 y
  --> P : 0 ≤ Qf nw y fun j k => (if j = k then 0.99 else 0) - tau * ∑ p ∈ range nb, ww j p * TW p k + tau * ∑ e ∈ range nE, om e * DB e j * DB e k - ∑ p ∈ range nc, dd p * ec j 0 p * ec k 0 p
  simp only [Qs, Qa, Qm, Qd, Qr] at P
  --> P : 0 ≤ (∑ i ∈ range nw, 0.99 * y i ^ 2 - tau * Qf nw y fun i j => ∑ p ∈ range nb, ww i p * TW p j) + tau * ∑ e ∈ range nE, om e * (dt nw y fun i => DB e i) ^ 2 - ∑ e ∈ range nc, dd e * (dt nw y fun i => ec i 0 e) ^ 2
  rw [Qi (fun j => (Lj j).m) (fun j => (Lj j).n.l) (f := fun j k => ∑ p ∈ range nb, ww j p * TW p k) fun j k => by
    --> j k : ℕ  ⊢ ip (lin nb (ww j) lg) (lin nb (ww k) gb) = ∑ p ∈ range nb, ww j p * TW p k
    rw [ipl (fun p h => (lapb F p h).m) (Lj k).n.l]; refine sc fun p h => ?_
    --> p : ℕ;  h : p < nb  ⊢ ww j p * ip (lg p) (lin nb (ww k) gb) = ww j p * TW p k
    rw [ipr (gb2 F) (lapb F p h).m]; congr 1; exact sc fun q a => congrArg _ (gram F (t := 1) (s := 0) (by omega) (by omega) h a)] at P
  --> P : 0 ≤ ∑ i ∈ range nw, 0.99 * y i ^ 2 - tau * ip (lin nw y fun j => lin nb (ww j) lg) (lin nw y fun j => lin nb (ww j) gb) + … - …
  have K : 0 ≤ Qf nN (mm r) fun i k => tau * (∑ e ∈ range nE, om e * DD e i * DD e k) - (if i = k then VV i * hh i^3 else 0) + ∑ j ∈ range nw, 1 * YY i j * YY k j := by
    rw [Qf, tri]
    --> ⊢ 0 ≤ ∑ i ∈ range nN, ∑ j ∈ range (i + 1), wt i j * (mm r i * ((tau * ∑ e ∈ range nE, om e * DD e i * DD e j - if i = j then VV i * hh i ^ 3 else 0) + ∑ j_1 ∈ range nw, 1 * YY i j_1 * YY j j_1) * mm r j)
    · refine (F.2.2.2.2.2.2.2.2.2.2.2.2.2.2.2.2.1 (mm r)).trans_eq (sc fun i h => ?_)
      --> i : ℕ;  h : i < nN
      --> ⊢ ∑ j ∈ range nN, mm r i * (fun i k => if k < i + 1 then wt i k * KK i k else 0) i j * mm r j = …
      rw [scut (m := i+1) h _ fun k _ a => by simp only [if_neg a, mul_zero, zero_mul]]
      --> ⊢ ∑ i_1 ∈ range (i + 1), mm r i * … i i_1 * mm r i_1 = …
      refine sc fun k a => ?_; simp only [if_pos a, KK, S h (DD · k), one_mul]; /-> k : ℕ;  a : k < i + 1  ⊢ mm r i * (wt i k * ((tau * ∑ e ∈ range nE, om e * DD e i * DD e k - if i = k then VV i * hh i ^ 3 else 0) + ∑ j ∈ range nw, YY i j * YY k j)) * mm r k = wt i k * (mm r i * ((tau * ∑ e ∈ range nE, om e * DD e i * DD e k - if i = k then VV i * hh i ^ 3 else 0) + ∑ j ∈ range nw, YY i j * YY k j) * mm r k) -/ ring
    --> ⊢ ∀ (i j : ℕ), mm r i * ((tau * ∑ e ∈ range nE, om e * DD e i * DD e j - if i = j then VV i * hh i ^ 3 else 0) + ∑ j_1 ∈ range nw, 1 * YY i j_1 * YY j j_1) * mm r j = mm r j * ((tau * ∑ e ∈ range nE, om e * DD e j * DD e i - if j = i then VV j * hh j ^ 3 else 0) + ∑ j_1 ∈ range nw, 1 * YY j j_1 * YY i j_1) * mm r i
    intro i k; by_cases e : i = k; /-> i k : ℕ;  e : i = k  ⊢ mm r i * ((tau * ∑ e ∈ range nE, om e * DD e i * DD e k - if i = k then VV i * hh i ^ 3 else 0) + ∑ j ∈ range nw, 1 * YY i j * YY k j) * mm r k = mm r k * ((tau * ∑ e ∈ range nE, om e * DD e k * DD e i - if k = i then VV k * hh k ^ 3 else 0) + ∑ j ∈ range nw, 1 * YY k j * YY i j) * mm r i -/ rw [e]
    --> i k : ℕ;  e : ¬i = k
    --> ⊢ mm r i * ((tau * ∑ e ∈ range nE, om e * DD e i * DD e k - if i = k then VV i * hh i ^ 3 else 0) + ∑ j ∈ range nw, 1 * YY i j * YY k j) * mm r k = mm r k * ((tau * ∑ e ∈ range nE, om e * DD e k * DD e i - if k = i then VV k * hh k ^ 3 else 0) + ∑ j ∈ range nw, 1 * YY k j * YY i j) * mm r i
    simp only [if_neg e, if_neg (Ne.symm e), mul_right_comm _ (DD _ i), mul_right_comm _ (YY i _)]; /-> ⊢ mm r i * (tau * ∑ x ∈ range nE, om x * DD x k * DD x i - 0 + ∑ x ∈ range nw, 1 * YY k x * YY i x) * mm r k = mm r k * (… - 0 + ∑ j ∈ range nw, 1 * YY k j * YY i j) * mm r i -/ ring
  simp only [Qs, Qa, Qm, Qd, Qr, hy] at K
  --> K : 0 ≤ tau * ∑ e ∈ range nE, om e * (dt nN (mm r) fun i => DD e i) ^ 2 - ∑ i ∈ range nN, VV i * hh i ^ 3 * mm r i ^ 2 + ∑ x ∈ range nw, 1 * y x ^ 2
  have Y : ∑ j ∈ range nw, y j^2 = tau * ∑ e ∈ range nE, dt nw y (fun j => DB e j) * (om e * Dv (mm r) e) + ∑ p ∈ range nc, dt nw y (fun j => ec j 0 p) * dt nN (mm r) fun i => hh i^3 * BM i p := by
    rw [← dts, ← dts, dt, dt, mul_sum, ← sum_add_distrib]; refine sc fun j _ => ?_
    --> j : ℕ;  x✝ : j < nw
    --> ⊢ y j ^ 2 = tau * (y j * ∑ j_1 ∈ range nE, DB j_1 j * (om j_1 * Dv (mm r) j_1)) + y j * ∑ j_1 ∈ range nc, ec j 0 j_1 * dt nN (mm r) fun i => hh i ^ 3 * BM i j_1
    rw [pow_two, mul_left_comm, ← mul_add]; congr 1
    --> ⊢ y j = tau * … + …
    rw [← hy, dt, sc fun i h => by rw [YY, S h (DB · j)]]
    --> ⊢ ∑ i ∈ range nN, mm r i * (tau * ∑ e ∈ range nE, om e * DD e i * DB e j + ∑ p ∈ range nc, ec j 0 p * (hh i ^ 3 * BM i p)) = …
    simp only [Dv, dt, mul_add, sum_add_distrib, mul_sum]
    --> ⊢ ∑ x ∈ range nN, ∑ i ∈ range nE, mm r x * (tau * (om i * DD i x * DB i j)) + ∑ x ∈ range nN, ∑ i ∈ range nc, mm r x * (ec j 0 i * (hh x ^ 3 * BM x i)) = ∑ x ∈ range nE, ∑ i ∈ range nN, tau * (DB x j * (om x * (mm r i * DD x i))) + ∑ x ∈ range nc, ∑ i ∈ range nN, ec j 0 x * (mm r i * (hh i ^ 3 * BM i x))
    congr 1 <;> rw [sum_comm] <;> exact sc fun _ _ => sc fun _ _ => by ring
  have E : ∑ j ∈ range nw, y j * ip (el (ec j)) r = tau * ip (lin nw y fun j => lin nb (ww j) lg) r + ∑ p ∈ range nc, dt nw y (fun j => ec j 0 p) * ip (gb p) r := by
    rw [← dts, dt, ipl (fun j _ => (Lj j).m) n.l, mul_sum, ← sum_add_distrib]; refine sc fun j h => ?_
    --> j : ℕ;  h : j < nw
    --> ⊢ y j * ip (el (ec j)) r = tau * (y j * ip (lin nb (ww j) lg) r) + y j * ∑ j_1 ∈ range nc, ec j 0 j_1 * ip (gb j_1) r
    rw [mul_left_comm, ← mul_add]; congr 1
    --> ⊢ ip (el (ec j)) r = tau * ip (lin nb (ww j) lg) r + ∑ j_1 ∈ range nc, ec j 0 j_1 * ip (gb j_1) r
    rw [ipe F n.l, sum_comm, ipl (fun p h => (lapb F p h).m) n.l, ← scut F.2.2.2.2.2.2.2.2.2.2.2.1.2.2.1 _ fun p a b => by rw [(F.2.2.2.2.2.2.2.2.2.2.2.2.2.2.1 j h p a).2.resolve_left b, zero_mul], mul_sum, ← sum_add_distrib]
    --> ⊢ ∑ y ∈ range nb, ∑ x ∈ range 3, ec j x y * ip (fam x y) r = ∑ x ∈ range nb, (tau * (ww j x * ip (lg x) r) + ec j 0 x * ip (gb x) r)
    refine sc fun p a => ?_; simp [sum_range_succ, fam, (F.2.2.2.2.2.2.2.2.2.2.2.2.2.2.1 j h p a).1, ww]; field_simp; /-> p : ℕ;  a : p < nb  ⊢ ec j 0 p * ip (gb p) r + ec j 1 p * ip (lg p) r = ec j 1 p * ip (lg p) r + ec j 0 p * ip (gb p) r -/ ring
  have C := sl (n := nw) (f := fun j => 2 * (y j * ip (el (ec j)) r)) (g := fun j => 1/100 * y j^2 + 100 * ip (el (ec j)) r^2) fun j _ => by nlinarith [sq_nonneg (y j - 100 * ip (el (ec j)) r)]
  --> C : ∑ i ∈ range nw, 2 * (y i * ip (el (ec i)) r) ≤ ∑ i ∈ range nw, (1 / 100 * y i ^ 2 + 100 * ip (el (ec i)) r ^ 2)
  have d (e) : dt nN (mm r) (fun i => DD e i) = Dv (mm r) e := rfl
  simp only [sum_add_distrib, ← mul_sum, d] at A B C P K ⊢
  --> A : ∑ x ∈ range nE, om x * Dv (mm r) x ^ 2 + 2 * ∑ i ∈ range nE, (dt nw y fun j => DB i j) * (om i * Dv (mm r) i) + ∑ x ∈ range nE, om x * (dt nw y fun j => DB x j) ^ 2 ≤ …
  --> B : (2 * ∑ i ∈ range nc, (dt nw y fun j => ec j 0 i) * …) ≤ (2 * ∑ i ∈ range nc, (dt nw y fun j => ec j 0 i) * ip (gb i) r + ∑ x ∈ range nc, ∑ i ∈ range nN, nv i x * Va r i + ∑ x ∈ range nc, nv nN x * CI nN fun x => r x ^ 2) + ∑ x ∈ range nc, dd x * (dt nw y fun j => ec j 0 x) ^ 2
  --> C : 2 * ∑ i ∈ range nw, y i * ip (el (ec i)) r ≤ 1 / 100 * ∑ i ∈ range nw, y i ^ 2 + 100 * ∑ i ∈ range nw, ip (el (ec i)) r ^ 2
  --> P : 0 ≤ 0.99 * ∑ i ∈ range nw, y i ^ 2 - … + … - …
  --> K : 0 ≤ tau * ∑ x ∈ range nE, om x * Dv (mm r) x ^ 2 - … + 1 * ∑ i ∈ range nw, y i ^ 2
  --> ⊢ 0 ≤ Hf r + 100 * ∑ i ∈ range nw, ip (el (ec i)) r ^ 2
  linarith [crude1 F n, mul_le_mul_of_nonneg_left A t.le]
lemma sharp {u} (n : Nice ee u) : 0 ≤ 0.499936 * Kn ee u u - ip (fun x => U x * u x) u + kap * ip u u + ∑ j ∈ range nM, lam j * ip (el (ec j)) u^2 := by
  obtain ⟨a, ha⟩ : ∃ a : ℕ → ℝ, ∀ j, ip (el (ec j)) u = a j := ⟨_, fun _ => rfl⟩
  have Lj (j) := Lap.lin (lapb F) (vc j)
  --> Lj : ∀ (j : ℕ), Lap (lin nb (vc j) gb) (lin nb (vc j) lg)
  have L := Lap.lin (n := nM) (fun j _ => Lj j) a
  --> L : Lap (lin nM a fun j => lin nb (vc j) gb) (lin nM a fun j => lin nb (vc j) lg)
  have ev (c j) : ip (el c) (lin nb (vc j) gb) = ∑ t ∈ range 3, ∑ p ∈ range nb, c t p * Gv j t p := by
    rw [ipe F (Lj j).n.l]; refine sc fun t b => sc fun p h => ?_
    --> t : ℕ;  b : t < 3;  p : ℕ;  h : p < nb  ⊢ c t p * ip (fam t p) (lin nb (vc j) gb) = c t p * Gv j t p
    rw [ipr (gb2 F) (faml F t h)]; congr 1; /-> ⊢ ∑ i ∈ range nb, vc j i * ip (fam t p) (gb i) = Gv j t p -/ exact sc fun q k => congrArg _ (gram F (s := 0) b (by omega) h k)
  have P : 0 ≤ Qf nM a _ := F.2.2.2.2.2.2.2.2.2.2.2.2.2.2.2.2.2.2.1 a
  --> P : 0 ≤ Qf nM a fun j k => (if j = k then lam j else 0) + 2 * Lm j k - ∑ t ∈ range 3, ∑ p ∈ range nb, hv j t p * Gv k t p - ∑ i ∈ range nw, 100 * Rs i j * Rs i k - 1 / (kap + rho) * ∑ t ∈ range 3, ∑ p ∈ range nb, zc j t p * Gz k t p
  simp only [Qs, Qa, Qm, Qd, Qr] at P
  --> P : 0 ≤ (∑ i ∈ range nM, lam i * a i ^ 2 + 2 * Qf nM a Lm - Qf nM a fun i j => ∑ t ∈ range 3, ∑ p ∈ range nb, hv i t p * Gv j t p) - ∑ e ∈ range nw, 100 * (dt nM a fun i => Rs e i) ^ 2 - 1 / (kap + rho) * Qf nM a fun i j => ∑ t ∈ range 3, ∑ p ∈ range nb, zc i t p * Gz j t p
  rw [Qi (fun j => ell F (hv j)) (fun j => (Lj j).n.l) fun j k => ev _ k, Qi (f := fun j k => ∑ t ∈ range 3, ∑ p ∈ range nb, zc j t p * Gz k t p) (fun j => ell F (zc j)) (fun j => ell F (zc j)) fun j k => ipee F _ _] at P
  --> P : 0 ≤ … - ip (lin nM a fun j => el (hv j)) (lin nM a fun j => lin nb (vc j) gb) - … - 1 / (kap + rho) * ip (lin nM a fun j => el (zc j)) (lin nM a fun j => el (zc j))
  have C := crude F (n.add L.n (-1))
  --> C : 0 ≤ (Hf fun x => u x + -1 * lin nM a (fun j => lin nb (vc j) gb) x) + ∑ j ∈ range nw, 100 * (ip (el (ec j)) fun x => u x + -1 * lin nM a (fun j => lin nb (vc j) gb) x) ^ 2
  rw [sc (g := fun i => 100 * dt nM a (fun j => Rs i j)^2) fun i h => by
    --> i : ℕ;  h : i < nw
    --> ⊢ 100 * (ip (el (ec i)) fun x => u x + -1 * lin nM a (fun j => lin nb (vc j) gb) x) ^ 2 = 100 * (dt nM a fun j => Rs i j) ^ 2
    rw [ipa n.l L.n.l (ell F _), ipr (fun j _ => (Lj j).n.l) (ell F _)]; congr 2
    --> ⊢ ip (el (ec i)) u + -1 * ∑ i_1 ∈ range nM, a i_1 * ip (el (ec i)) (lin nb (vc i_1) gb) = dt nM a fun j => Rs i j
    simp [ev, dt, Rs, mul_sub, ha, h.trans_le F.2.2.2.2.2.2.2.2.2.2.2.1.2.2.2.1]; ring] at C
  --> C : 0 ≤ … + ∑ i ∈ range nw, 100 * (dt nM a fun j => Rs i j) ^ 2
  have H {g} (l : L2 g) := (L2.lin (n := nM) (c := a) fun j _ => ell F (hv j)).hi l
  --> H : ∀ {g : Space → ℝ}, L2 g → HI (fun x => lin nM a (fun j => el (hv j)) x * g x) (ip (lin nM a fun j => el (hv j)) g)
  have he (x) : lin nM a (fun j => el (hv j)) x = 0.499936 * lin nM a (fun j => lin nb (vc j) lg) x - (U x + rho) * lin nM a (fun j => lin nb (vc j) gb) x := by
    simp only [lin, el, sum_comm (s := range 3)]; simp only [mul_sum, ← sum_sub_distrib]
    --> ⊢ ∑ x_1 ∈ range nM, ∑ x_2 ∈ range nb, ∑ i ∈ range 3, a x_1 * (hv x_1 i x_2 * fam i x_2 x) = ∑ x_1 ∈ range nM, ∑ x_2 ∈ range nb, (0.499936 * (a x_1 * (vc x_1 x_2 * lg x_2 x)) - (U x + rho) * (a x_1 * (vc x_1 x_2 * gb x_2 x)))
    refine sc fun _ _ => sc fun _ _ => ?_; simp [sum_range_succ, hv, fam]; /-> x✝³ : ℕ;  x✝² : x✝³ < nM;  x✝¹ : ℕ;  x✝ : x✝¹ < nb  ⊢ -(a x✝³ * (rho * vc x✝³ x✝¹ * gb x✝¹ x)) + a x✝³ * (0.499936 * vc x✝³ x✝¹ * lg x✝¹ x) + -(a x✝³ * (vc x✝³ x✝¹ * (U x * gb x✝¹ x))) = 0.499936 * (a x✝³ * (vc x✝³ x✝¹ * lg x✝¹ x)) - (U x + rho) * (a x✝³ * (vc x✝³ x✝¹ * gb x✝¹ x)) -/ ring
  have Z : ip (lin nM a fun j => el (zc j)) u = ip (lin nM a fun j => el (hv j)) u - Qf nM a Lm := by
    rw [ipl (fun j _ => ell F _) n.l, ipl (fun j _ => ell F _) n.l, Qf, ← sum_sub_distrib]; refine sc fun j _ => ?_
    --> j : ℕ;  x✝ : j < nM
    --> ⊢ a j * ip (el (zc j)) u = a j * ip (el (hv j)) u - ∑ j_1 ∈ range nM, a j * Lm j j_1 * a j_1
    simp only [mul_assoc, ← mul_sum, ← mul_sub]; congr 1
    --> ⊢ ip (el (zc j)) u = ip (el (hv j)) u - ∑ i ∈ range nM, Lm j i * a i
    simp only [← ha, ipe F n.l, zc, sub_mul, sum_sub_distrib, sum_mul, mul_sum, sum_comm (t := range nM), mul_assoc]
  have zl := L2.lin (n := nM) (c := a) fun j _ => ell F (zc j)
  --> zl : L2 (lin nM a fun j => el (zc j))
  generalize lin nM a (fun j => el (zc j)) = z at *
  --> z : Space → ℝ;  P : 0 ≤ … - 1 / (kap + rho) * ip z z
  --> Z : ip z u = ip (lin nM a fun j => el (hv j)) u - Qf nM a Lm;  zl : L2 z
  have k := F.2.2.2.2.2.2.2.2.2.2.2.2.2.2.2.2.2.1.1
  --> k : 0 < kap + rho
  have W := (((n.l.sq.mul (kap+rho)).add ((zl.hi n.l).mul 2)).add (zl.sq.mul (1/(kap+rho)))).pos fun x => by
    --> x : Space  ⊢ 0 ≤ (kap + rho) * u x ^ 2 + 2 * (z x * u x) + 1 / (kap + rho) * z x ^ 2
    field_simp; /-> ⊢ 0 * (kap + rho) ≤ (kap + rho) * u x * ((kap + rho) * u x + 2 * z x) + z x ^ 2 -/ nlinarith [sq_nonneg ((kap+rho) * u x + z x)]
  --> W : 0 ≤ (kap + rho) * ip u u + 2 * ip z u + 1 / (kap + rho) * ip z z
  have rl := (n.add L.n (-1)).l
  --> rl : L2 fun x => u x + -1 * lin nM a (fun j => lin nb (vc j) gb) x
  have X := (((((Ul F n.l).hi n.l).add (n.l.sq.mul rho)).add ((((H n.l).sub ((L.m.hi n.l).mul 0.499936))).mul 2)).sub ((H L.n.l).sub ((L.m.hi L.n.l).mul 0.499936))).le (((Ul F rl).hi rl).add (rl.sq.mul rho)) fun x => by rw [he]; apply le_of_eq; /-> x : Space  ⊢ (long) -/ ring
  rw [Hf, L.q n] at C
  --> C : 0 ≤ ((0.499936 * (Kn ee u u + 2 * -1 * ip (lin nM a fun j => lin nb (vc j) lg) u + (-1) ^ 2 * ip (lin nM a fun j => lin nb (vc j) lg) (lin nM a fun j => lin nb (vc j) gb)) - ip (fun x => U x * (u x + …)) fun x => u x + -1 * lin nM a (fun j => lin nb (vc j) gb) x) - rho * ip (fun x => u x + -1 * lin nM a (fun j => lin nb (vc j) gb) x) fun x => u x + -1 * lin nM a (fun j => lin nb (vc j) gb) x) + …
  simp only [ha]; /-> ⊢ 0 ≤ 0.499936 * Kn ee u u - ip (fun x => U x * u x) u + kap * ip u u + ∑ x ∈ range nM, lam x * a x ^ 2 -/ linarith
end

end
section
lemma lower (F : Facts) {f} (h : Mo.IsState f) : -574.28 ≤ Mo.energy f := by
  obtain ⟨s, c, P, N⟩ := h
  --> s : ContDiff ℝ (↑⊤) f;  c : HasCompactSupport f;  P : Mo.Allowed f
  --> N : ∫ (x : Fin 38 → Space), f x ^ 2 = 1
  by_cases I : Integrable fun x => kinetic Mo.mass f x + Mo.potential x * f x^2
  swap; rw [Particles.energy, integral_undef I]; /-> I : ¬Integrable (fun x => kinetic Mo.mass f x + Mo.potential x * f x ^ 2) volume  ⊢ -574.28 ≤ 0 -/ norm_num
  --> I : Integrable (fun x => kinetic Mo.mass f x + Mo.potential x * f x ^ 2) volume
  have n (i) : Nice (ei i) f := .cs s c
  have l := (n 0).l
  --> l : L2 f
  rw [l.sq.2] at N
  --> N : ip f f = 1
  choose b bl H using fun i A => hardyN (n i) (RR A)
  --> b : Fin 38 → ℕ → ℝ;  bl : ∀ (i : Fin 38) (A : ℕ), b i A ≤ 4 * Kn (ei i) f f
  --> H : ∀ (i : Fin 38) (A : ℕ), HI (fun x => f x ^ 2 / ‖x i - RR A‖ ^ 2) (b i A)
  have u (i : Fin 38) := (l.bd (g := fun x => U (x i)) (by fun_prop) _ fun x => Ubd F _).hi l
  --> u : ∀ (i : Fin 38), HI (fun x => U (x i) * f x * f x) (ip (fun x => U (x i) * f x) f)
  have V : ∀ᵐ x : Cf 38, EN - C0 - ∑ i, (∑ A ∈ range 8, u0 A + 0.000002 * ∑ A ∈ range 8, 1/‖x i-RR A‖^2 + U (x i)) ≤ Mo.potential x := by
    have a : ∀ᵐ x : Cf 38, ∀ i A, x i ≠ RR A := ae_all_iff.2 fun i => ae_all_iff.2 fun A => Measure.ae_eval_ne _ _ _
    have b : ∀ᵐ x : Cf 38, ∀ i j, j ≠ i → x i ≠ x j := ae_all_iff.2 fun i => ae_all_iff.2 fun j => eventually_imp_distrib_left.2 (aene i j)
    filter_upwards [a, b] with x a b
    --> bl : ∀ (i : Fin 38) (A : ℕ), b✝¹ i A ≤ 4 * Kn (ei i) f f
    --> H : ∀ (i : Fin 38) (A : ℕ), HI (fun x => f x ^ 2 / ‖x i - RR A‖ ^ 2) (b✝¹ i A);  x : Cf 38
    --> a : ∀ (i : Fin 38) (A : ℕ), x i ≠ RR A;  b : ∀ (i j : Fin 38), j ≠ i → x i ≠ x j
    have A := (ons F x).trans (sum_le_sum fun i _ => sum_le_sum fun j k => kerle F (norm_sub_pos_iff.2 (b i j (mem_Iio.1 k).ne)))
    --> A : ∑ l ∈ range nL, ∑ i, ∑ A ∈ range 8, Vl l A (‖x i - RR A‖ ^ 2) - C0 ≤ ∑ i, ∑ i_1 < i, 1 / ‖x i - x i_1‖
    have B := sum_le_sum (s := univ) fun i _ => sl fun A h => rad1 F h (norm_sub_pos_iff.2 (a i A))
    --> B : ∑ i, ∑ i_1 ∈ range 8, Zn i_1 / ‖x i - RR i_1‖ ≤ ∑ i, ∑ i_1 ∈ range 8, (u0 i_1 + 2e-6 * (1 / ‖x i - RR i_1‖ ^ 2) + UA i_1 (‖x i - RR i_1‖ ^ 2) + ∑ l ∈ range nL, Vl l i_1 (‖x i - RR i_1‖ ^ 2))
    simp only [pote, Ue F, sum_add_distrib, sum_sub_distrib, ← mul_sum, sum_comm (t := range nL)] at B ⊢
    --> B : … ≤ ∑ x, ∑ x ∈ range 8, u0 x + 2e-6 * ∑ i, ∑ i_1 ∈ range 8, 1 / ‖x i - RR i_1‖ ^ 2 + ∑ x_1, ∑ x_2 ∈ range 8, UA x_2 (‖x x_1 - RR x_2‖ ^ 2) + ∑ y ∈ range nL, ∑ x_1, ∑ x_2 ∈ range 8, Vl y x_2 (‖x x_1 - RR x_2‖ ^ 2)
    --> ⊢ EN - C0 - (∑ x, ∑ A ∈ range 8, u0 A + 2e-6 * ∑ i, ∑ A ∈ range 8, 1 / ‖x i - RR A‖ ^ 2 + ∑ x_1, ∑ A ∈ range 8, UA A (‖x x_1 - RR A‖ ^ 2)) ≤ ∑ x_1, ∑ j < x_1, 1 / ‖x x_1 - x j‖ - ∑ x_1, ∑ A ∈ range 8, Zn A / ‖x x_1 - RR A‖ + EN
    linarith
  have J := (kine n).add ((l.sq.mul (EN-C0)).sub (HI.sum univ fun i _ => ((l.sq.mul (∑ A ∈ range 8, u0 A)).add ((HI.rs (n := 8) fun A _ => H i A).mul 0.000002)).add (u i)))
  --> J : HI (fun x => kinetic Mo.mass f x + ((EN - C0) * f x ^ 2 - ∑ i, ((∑ A ∈ range 8, u0 A) * f x ^ 2 + 2e-6 * ∑ i_1 ∈ range 8, f x ^ 2 / ‖x i - RR i_1‖ ^ 2 + U (x i) * f x * f x))) (∑ i, 1 / 2 * Kn (ei i) f f + ((EN - C0) * ip f f - ∑ i, ((∑ A ∈ range 8, u0 A) * ip f f + 2e-6 * ∑ i_1 ∈ range 8, b i i_1 + ip (fun x => U (x i) * f x) f)))
  refine le_trans ?_ (integral_mono_ae J.1 I (V.mono fun x v => add_le_add le_rfl (le_trans (le_of_eq ?_) (mul_le_mul_of_nonneg_right v (sq_nonneg _)))))
  swap; /-> x : Cf 38;  v : EN - C0 - ∑ i, (∑ A ∈ range 8, u0 A + 2e-6 * ∑ A ∈ range 8, 1 / ‖x i - RR A‖ ^ 2 + U (x i)) ≤ Mo.potential x  ⊢ (EN - C0) * f x ^ 2 - ∑ i, ((∑ A ∈ range 8, u0 A) * f x ^ 2 + 2e-6 * ∑ i_1 ∈ range 8, f x ^ 2 / ‖x i - RR i_1‖ ^ 2 + U (x i) * f x * f x) = (EN - C0 - ∑ i, (∑ A ∈ range 8, u0 A + 2e-6 * ∑ A ∈ range 8, 1 / ‖x i - RR A‖ ^ 2 + U (x i))) * f x ^ 2 -/ simp only [sub_mul, add_mul, sum_mul, mul_assoc, one_div_mul_eq_div, pow_two]
  --> ⊢ -574.28 ≤ ∫ (x : Fin 38 → Space), kinetic Mo.mass f x + ((EN - C0) * f x ^ 2 - ∑ i, ((∑ A ∈ range 8, u0 A) * f x ^ 2 + 2e-6 * ∑ i_1 ∈ range 8, f x ^ 2 / ‖x i - RR i_1‖ ^ 2 + U (x i) * f x * f x))
  rw [J.2]
  --> ⊢ -574.28 ≤ ∑ i, 1 / 2 * Kn (ei i) f f + ((EN - C0) * ip f f - ∑ i, ((∑ A ∈ range 8, u0 A) * ip f f + 2e-6 * ∑ i_1 ∈ range 8, b i i_1 + ip (fun x => U (x i) * f x) f))
  have S (i) : ip (fun x => U (x i) * f x) f + 0.000002 * ∑ A ∈ range 8, b i A ≤ 1/2 * Kn (ei i) f f + kap + ∑ j ∈ range nM, lam j * ip (Pj (el (ec j)) f i) f := by
    have := (((((n i).kin.sl i).mul 0.499936).sub ((u i).sl i)).add ((l.sq.sl i).mul kap)).add (HI.rs (n := nM) fun j _ => (Pjs (ell F (ec j)) (elc _) s.continuous c i).mul (lam j)) |>.pos fun z => by
      --> z : Cf 37
      --> ⊢ 0 ≤ (((0.499936 * ∫ (y : Space), ∑ k, D f (ei i k) (ins i z y) ^ 2) - ∫ (y : Space), U (ins i z y i) * f (ins i z y) * f (ins i z y)) + kap * ∫ (y : Space), f (ins i z y) ^ 2) + ∑ i_1 ∈ range nM, lam i_1 * (ip (el (ec i_1)) fun y => f (ins i z y)) ^ 2
      obtain ⟨a, b⟩ := slice s c i z
      --> bl : ∀ (i : Fin 38) (A : ℕ), b✝ i A ≤ 4 * Kn (ei i) f f
      --> H : ∀ (i : Fin 38) (A : ℕ), HI (fun x => f x ^ 2 / ‖x i - RR A‖ ^ 2) (b✝ i A)
      --> J : HI … (∑ i, 1 / 2 * Kn (ei i) f f + ((EN - C0) * ip f f - ∑ i, ((∑ A ∈ range 8, u0 A) * ip f f + 2e-6 * ∑ i_1 ∈ range 8, b✝ i i_1 + ip (fun x => U (x i) * f x) f)))
      --> a : Nice ee fun y => f (ins i z y)
      --> b : ∀ (k : Fin 3) (y : Space), D (fun y => f (ins i z y)) (ee k) y = D f (ei i k) (ins i z y)
      simp only [← b, a.kin.2, a.l.sq.2, ins1]; /-> ⊢ 0 ≤ (((0.499936 * Kn ee (fun y => f (ins i z y)) fun y => f (ins i z y)) - ∫ (y : Space), U y * f (ins i z y) * f (ins i z y)) + kap * ip (fun y => f (ins i z y)) fun y => f (ins i z y)) + … -/ exact sharp F a
    --> this : 0 ≤ 0.499936 * Kn (ei i) f f - ip (fun x => U (x i) * f x) f + kap * ip f f + ∑ i_1 ∈ range nM, lam i_1 * ip (Pj (el (ec i_1)) f i) f
    have B := sl (n := 8) fun A _ => bl i A
    --> B : ∑ i_1 ∈ range 8, b i i_1 ≤ ∑ i_1 ∈ range 8, 4 * Kn (ei i) f f
    rw [sum_const, card_range, nsmul_eq_mul] at B; push_cast at B
    --> B : ∑ i_1 ∈ range 8, b i i_1 ≤ 8 * (4 * Kn (ei i) f f)
    rw [N] at this; /-> this : 0 ≤ … + kap * 1 + … -/ linarith
  have A := sum_le_sum (s := univ) fun i _ => S i
  --> A : ∑ i, (ip (fun x => U (x i) * f x) f + 2e-6 * ∑ A ∈ range 8, b i A) ≤ ∑ i, (1 / 2 * Kn (ei i) f f + kap + ∑ j ∈ range nM, lam j * ip (Pj (el (ec j)) f i) f)
  have B : ∑ i, ∑ j ∈ range nM, lam j * ip (Pj (el (ec j)) f i) f ≤ 2 * ∑ j ∈ range nM, en j := by
    rw [sum_comm, mul_sum]; refine sl fun j h => ?_
    --> j : ℕ;  h : j < nM  ⊢ ∑ x, lam j * ip (Pj (el (ec j)) f x) f ≤ 2 * en j
    rw [← mul_sum, en, ← ipee F]; split_ifs with z; /-> z : lam j = 0  ⊢ lam j * ∑ i, ip (Pj (el (ec j)) f i) f ≤ 2 * 0 -/ simp [z]
    --> z : ¬lam j = 0  ⊢ lam j * ∑ i, ip (Pj (el (ec j)) f i) f ≤ 2 * (lam j * ip (el (ec j)) (el (ec j)))
    linarith [mul_le_mul_of_nonneg_left (pauli (ell F (ec j)) (elc _) s.continuous c N P) (F.2.2.2.2.2.2.2.2.2.2.2.2.2.2.2.2.2.1.2 j h)]
  have C := F.2.2.2.2.2.2.2.2.2.2.2.2.2.2.2.2.2.2.2.1
  --> C : -574.28 ≤ EN - C0 - 38 * (kap + ∑ A ∈ range 8, u0 A) - 2 * ∑ j ∈ range nM, en j
  simp only [sum_add_distrib, N, sum_const, card_univ, Fintype.card_fin, nsmul_eq_mul] at A ⊢
  --> A : ∑ x, ip (fun x_1 => U (x_1 x) * f x_1) f + ∑ x, 2e-6 * ∑ A ∈ range 8, b x A ≤ ∑ x, 1 / 2 * Kn (ei x) f f + ↑38 * kap + ∑ x, ∑ j ∈ range nM, lam j * ip (Pj (el (ec j)) f x) f
  --> ⊢ -574.28 ≤ ∑ i, 1 / 2 * Kn (ei i) f f + ((EN - C0) * 1 - (↑38 * ((∑ A ∈ range 8, u0 A) * 1) + ∑ x, 2e-6 * ∑ i ∈ range 8, b x i + ∑ x, ip (fun x_1 => U (x_1 x) * f x_1) f))
  push_cast at A ⊢; /-> A : … ≤ ∑ x, 1 / 2 * Kn (ei x) f f + 38 * kap + ∑ x, ∑ x_1 ∈ range nM, lam x_1 * ip (Pj (el (ec x_1)) f x) f  ⊢ -574.28 ≤ ∑ i, 1 / 2 * Kn (ei i) f f + ((EN - C0) * 1 - (38 * ((∑ A ∈ range 8, u0 A) * 1) + ∑ x, 2e-6 * ∑ i ∈ range 8, b x i + …)) -/ linarith
lemma low2 (F : Facts) {f} (s : ContDiff ℝ (⊤:ℕ∞) f) (c : HasCompactSupport f) (P : Pauli 19 f) (p : 0 < ∫ x, f x^2) : Claim (-574.28) ∧ quantity ≤ Mo.energy f / ∫ x, f x^2 := by
  obtain ⟨k, e⟩ : ∃ k : ℝ, k^2 = (∫ x, f x^2)⁻¹ := ⟨_, Real.sq_sqrt (by positivity)⟩
  have S : Mo.IsState fun x => k * f x := ⟨contDiff_const.mul s, c.mul_left, fun i j a b x => by simp only [P i j a b x, mul_neg], by simp only [mul_pow, integral_const_mul, e]; /-> ⊢ (∫ (x : Fin 38 → Space), f x ^ 2)⁻¹ * ∫ (a : Fin 38 → Space), f a ^ 2 = 1 -/ exact inv_mul_cancel₀ p.ne'⟩
  have B : -574.28 ∈ lowerBounds (Mo.energy '' {f | Mo.IsState f}) := by rintro _ ⟨g, h, rfl⟩; /-> g : (Fin 38 → Space) → ℝ;  h : g ∈ {f | Mo.IsState f}  ⊢ -574.28 ≤ Mo.energy g -/ exact lower F h
  refine ⟨le_csInf ⟨_, _, S, rfl⟩ B, csInf_le ⟨_, B⟩ ⟨_, S, ?_⟩⟩
  --> ⊢ ((molecule 38 19 nuclei).energy fun x => k * f x) = Mo.energy f / ∫ (x : Fin 38 → Space), f x ^ 2
  rw [div_eq_inv_mul, ← e, Particles.energy, Particles.energy, ← integral_const_mul]; congr 1; ext x
  --> x : Fin 38 → Space
  --> ⊢ kinetic (molecule 38 19 nuclei).mass (fun x => k * f x) x + (molecule 38 19 nuclei).potential x * (k * f x) ^ 2 = k ^ 2 * (kinetic Mo.mass f x + Mo.potential x * f x ^ 2)
  simp only [kinetic, fderiv_const_mul (s.differentiable (by simp) x), ContinuousLinearMap.smul_apply, smul_eq_mul, mul_pow, mul_div_assoc, ← mul_sum]; /-> ⊢ k ^ 2 * ∑ i, ∑ i_1, (fderiv ℝ f x) (Pi.single i (EuclideanSpace.single i_1 1)) ^ 2 / (2 * (molecule 38 19 nuclei).mass i) + (molecule 38 19 nuclei).potential x * (k ^ 2 * f x ^ 2) = k ^ 2 * (∑ i, ∑ k, (fderiv ℝ f x) (Pi.single i (EuclideanSpace.single k 1)) ^ 2 / (2 * Mo.mass i) + Mo.potential x * f x ^ 2) -/ ring
lemma upper (F : Facts) {f : Cf 38 → ℝ} {N E} (n : ∀ i, Nice (ei i) f) (P : Pauli 19 f) (p : 0 < N) (hN : HI (fun x => f x^2) N) (hE : HI (fun x => kinetic Mo.mass f x + Mo.potential x * f x^2) (N*E)) : Claim (-574.28) ∧ quantity ≤ E := by
  obtain ⟨b, s, c, b0, y⟩ : ∃ b : Cf 38 → ℝ, ContDiff ℝ (⊤:ℕ∞) b ∧ HasCompactSupport b ∧ b 0 = 1 ∧ ∀ (σ : Equiv.Perm (Fin 38)) x, b (x ∘ σ) = b x := by
    let B : ContDiffBump (0:Space) := ⟨1, 2, by norm_num, by norm_num⟩
    refine ⟨fun x => ∏ i, B (x i), contDiff_prod fun i _ => B.contDiff.comp (contDiff_apply _ _ i), .intro (isCompact_univ_pi fun _ => B.hasCompactSupport) fun x h => ?_, prod_eq_one fun _ _ => B.one_of_mem_closedBall (by simp [B]), fun σ x => Equiv.prod_comp σ fun i => B (x i)⟩
    --> x : Cf 38;  h : x ∉ Set.univ.pi fun x => tsupport ↑B  ⊢ ∏ i, ↑B (x i) = 0
    obtain ⟨i, h⟩ := not_forall.1 (mt Set.mem_univ_pi.2 h)
    --> i : Fin 38;  h : x i ∉ tsupport ↑B
    exact prod_eq_zero (mem_univ i) (image_eq_zero_of_notMem_tsupport h)
  have K {B C g : Cf 38 → ℝ} (a : Continuous B) (a' : Continuous C) (b : HasCompactSupport B) (i : Integrable g) : ∃ v : ℝ → ℝ, Continuous v ∧ ∀ t : ℝ, HI (fun x => B (t • x) * C (t • x) * g x) (v t) := by
    obtain ⟨M, m⟩ := (a.mul a').bounded_above_of_compact_support b.mul_right
    --> M : ℝ;  m : ∀ (x : Cf 38), ‖(B * C) x‖ ≤ M
    have I (t : ℝ) : Integrable fun x => B (t • x) * C (t • x) * g x := i.bdd_mul (Continuous.aestronglyMeasurable (by fun_prop)) (ae_of_all _ fun x => m (t • x))
    exact ⟨_, continuous_of_dominated (fun t => (I t).1) (fun t => ae_of_all _ fun x => by rw [norm_mul]; exact mul_le_mul_of_nonneg_right (m _) (norm_nonneg _)) (i.norm.const_mul M) (ae_of_all _ fun x => by fun_prop), fun t => hi (I t)⟩
  have bc := s.continuous
  --> bc : Continuous b
  obtain ⟨v, vc, V⟩ := K bc bc c hN.1
  --> v : ℝ → ℝ;  vc : Continuous v;  V : ∀ (t : ℝ), HI (fun x => b (t • x) * b (t • x) * f x ^ 2) (v t)
  obtain ⟨w, wc, W⟩ := K bc bc c hE.1
  --> w : ℝ → ℝ;  wc : Continuous w
  --> W : ∀ (t : ℝ), HI (fun x => b (t • x) * b (t • x) * (kinetic Mo.mass f x + Mo.potential x * f x ^ 2)) (w t)
  choose q qc Q using fun i k => K bc (Dc s (ei i k)) c ((n i).l.hi ((n i).d k)).1
  --> q : Fin 38 → Fin 3 → ℝ → ℝ;  qc : ∀ (i : Fin 38) (k : Fin 3), Continuous (q i k)
  --> Q : ∀ (i : Fin 38) (k : Fin 3) (t : ℝ), HI (fun x => b (t • x) * D b (ei i k) (t • x) * (f x * D f (ei i k) x)) (q i k t)
  choose r rc R using fun i k => K (Dc s (ei i k)) (Dc s (ei i k)) (c.fderiv_apply ℝ _) hN.1
  --> r : Fin 38 → Fin 3 → ℝ → ℝ;  rc : ∀ (i : Fin 38) (k : Fin 3), Continuous (r i k)
  --> R : ∀ (i : Fin 38) (k : Fin 3) (t : ℝ), HI (fun x => D b (ei i k) (t • x) * D b (ei i k) (t • x) * f x ^ 2) (r i k t)
  have v0 : v 0 = N := by rw [← (V 0).2, ← hN.2]; /-> ⊢ ∫ (x : Cf 38), (fun x => b (0 • x) * b (0 • x) * f x ^ 2) x = ∫ (x : Cf 38), (fun x => f x ^ 2) x -/ simp only [zero_smul, b0, one_mul]
  have w0 : w 0 = N*E := by rw [← (W 0).2, ← hE.2]; /-> ⊢ ∫ (x : Cf 38), (fun x => b (0 • x) * b (0 • x) * (kinetic Mo.mass f x + Mo.potential x * f x ^ 2)) x = ∫ (x : Fin 38 → Space), (fun x => kinetic Mo.mass f x + Mo.potential x * f x ^ 2) x -/ simp only [zero_smul, b0, one_mul]
  let e (t : ℝ) := w t + ∑ i, ∑ k, (t * q i k t + t^2/2 * r i k t)
  have A : ∀ᶠ t in 𝓝[≠] (0:ℝ), Claim (-574.28) ∧ quantity ≤ e t / v t := by
    filter_upwards [self_mem_nhdsWithin, nhdsWithin_le_nhds ((vc.tendsto 0).eventually (lt_mem_nhds (v0 ▸ p)))] with t t0 vp
    --> t : ℝ;  t0 : t ∈ {0}ᶜ;  vp : 0 < v t
    have S : ContDiff ℝ (⊤:ℕ∞) fun x => b (t • x) * f x := (s.comp (contDiff_const_smul t)).mul (n 0).s
    have a : ∫ x, (b (t • x) * f x)^2 = v t := ((V t).to (fun x => by ring) rfl).2
    have d (u x) : D (fun x => b (t • x) * f x) u x = t * D b u (t • x) * f x + b (t • x) * D f u x := by
      refine (dl0 S u x).unique ?_
      --> ⊢ HasDerivAt (fun t_1 => b (t • (x + t_1 • u)) * f (x + t_1 • u)) (t * D b u (t • x) * f x + b (t • x) * D f u x) 0
      simpa [smul_comm t, D] using (dl0 s (t • u) (t • x)).fun_mul (dl0 (n 0).s u x)
    have k (g x) : kinetic Mo.mass g x = ∑ i, ∑ k, D g (ei i k) x^2/(2*1) := rfl
    have g : Mo.energy (fun x => b (t • x) * f x) = e t := (((W t).add (HI.sum univ fun i _ => HI.sum univ fun k _ => ((Q i k t).mul t).add ((R i k t).mul (t^2/2)))).to (fun x => by
      --> x : Cf 38
      --> ⊢ kinetic Mo.mass (fun x => b (t • x) * f x) x + Mo.potential x * (fun x => b (t • x) * f x) x ^ 2 = b (t • x) * b (t • x) * (kinetic Mo.mass f x + Mo.potential x * f x ^ 2) + ∑ i, ∑ i_1, (t * (b (t • x) * D b (ei i i_1) (t • x) * (f x * D f (ei i i_1) x)) + t ^ 2 / 2 * (D b (ei i i_1) (t • x) * D b (ei i i_1) (t • x) * f x ^ 2))
      rw [mul_add, add_right_comm]; congr 1
      --> ⊢ … = b (t • x) * b (t • x) * kinetic Mo.mass f x + …
      · simp only [k, d, mul_sum, ← sum_add_distrib]; /-> ⊢ ∑ x_1, ∑ x_2, (t * D b (ei x_1 x_2) (t • x) * f x + b (t • x) * D f (ei x_1 x_2) x) ^ 2 / (2 * 1) = ∑ x_1, ∑ x_2, (b (t • x) * b (t • x) * (D f (ei x_1 x_2) x ^ 2 / (2 * 1)) + (t * (b (t • x) * D b (ei x_1 x_2) (t • x) * (f x * D f (ei x_1 x_2) x)) + t ^ 2 / 2 * (D b (ei x_1 x_2) (t • x) * D b (ei x_1 x_2) (t • x) * f x ^ 2))) -/ exact sum_congr rfl fun _ _ => sum_congr rfl fun _ _ => by ring
      --> ⊢ Mo.potential x * (fun x => b (t • x) * f x) x ^ 2 = b (t • x) * b (t • x) * (Mo.potential x * f x ^ 2)
      · ring) rfl).2
    rw [← a, ← g]
    --> ⊢ Claim (-574.28) ∧ quantity ≤ (Mo.energy fun x => b (t • x) * f x) / ∫ (x : Cf 38), (b (t • x) * f x) ^ 2
    exact low2 F S (c.comp_smul t0).mul_right (fun i j h k x => by rw [P i j h k, ← y (Equiv.swap i j) (t • x), mul_neg]; rfl) (by rw [a]; /-> ⊢ 0 < v t -/ exact vp)
  have ec : Continuous e := by unfold e; /-> ⊢ Continuous fun t => w t + ∑ i, ∑ k, (t * q i k t + t ^ 2 / 2 * r i k t) -/ fun_prop
  refine ⟨A.exists.choose_spec.1, (ge_of_tendsto (((ec.tendsto 0).div (vc.tendsto 0) (v0 ▸ p.ne')).mono_left nhdsWithin_le_nhds) (A.mono fun _ h => h.2)).trans_eq ?_⟩
  --> ⊢ e 0 / v 0 = E
  simp [e, v0, w0, p.ne']

end
section
lemma pe {n} (i : Fin n) (f : Fin n → ℝ) : ∏ k, f k = f i * ∏ k ∈ univ.erase i, f k := (mul_prod_erase _ _ (mem_univ i)).symm
lemma hp1 {n} (i : Fin n) {g : Space → ℝ} {f : Fin n → Space → ℝ} {b} {a : Fin n → ℝ} (h : HI g b) (k : ∀ j, HI (f j) (a j)) : HI (fun x : Cf n => g (x i) * ∏ j ∈ univ.erase i, f j (x j)) (b * ∏ j ∈ univ.erase i, a j) := by
  refine (hpi (f := fun j => if j = i then g else f j) (a := fun j => if j = i then b else a j) fun j => by split_ifs; exacts [h, k j]).to (fun x => ?_) ?_
  --> x : Fin n → Space  ⊢ g (x i) * ∏ j ∈ univ.erase i, f j (x j) = ∏ d, (if d = i then g else f d) (x d)
  all_goals rw [pe i, if_pos rfl]; congr 1; exact prod_congr rfl fun j m => by rw [if_neg (ne_of_mem_erase m)]
def PP {n} (f : Fin n → Space → ℝ) (x : Cf n) := ∏ k, f k (x k)
section
variable {n : ℕ} {f : Fin (n+1) → Space → ℝ} (N : ∀ a, Nice ee (f a))
include N
lemma PPs : ContDiff ℝ (⊤:ℕ∞) (PP f) := contDiff_prod fun i _ => (N i).s.comp (contDiff_apply _ _ i)
lemma PPd (i k x) : D (PP f) (ei i k) x = D (f i) (ee k) (x i) * ∏ j ∈ univ.erase i, f j (x j) := by
  refine (dl0 (PPs N) _ x).unique (((dl0 (N i).s _ _).mul_const _).congr_of_eventuallyEq (.of_forall fun t => ?_))
  --> t : ℝ
  --> ⊢ (fun t => PP f (x + t • ei i k)) t = (fun y => f i (x i + y • ee k) * ∏ j ∈ univ.erase i, f j (x j)) t
  dsimp only; rw [PP, pe i]; congr 1; /-> ⊢ f i ((x + t • ei i k) i) = f i (x i + t • ee k) -/ simp [ei]
  --> ⊢ ∏ k_1 ∈ univ.erase i, f k_1 ((x + t • ei i k) k_1) = ∏ j ∈ univ.erase i, f j (x j)
  exact prod_congr rfl fun j m => by simp [ei, ne_of_mem_erase m]
lemma PPn (i) : Nice (ei i) (PP f) := ⟨PPs N, .of (PPs N).continuous.measurable ((hpi fun k => (N k).l.sq).to (fun x => by rw [PP, prod_pow]) rfl).1, fun k =>
  .of (Dc (PPs N) _).measurable ((hp1 i ((N i).d k).sq fun k => (N k).l.sq).to (fun x => by rw [PPd N, prod_pow, mul_pow]) rfl).1⟩
end
section
open Equiv (Perm swap)
variable {n : ℕ} (sp : Fin (n+1) → ℕ)
def SG : Finset (Perm (Fin (n+1))) := {σ | ∀ k, sp (σ k) = sp k}
def sn (σ : Perm (Fin (n+1))) : ℝ := (Perm.sign σ : ℤ)
lemma sn2 (σ : Perm (Fin (n+1))) : sn σ * sn σ = 1 := by unfold sn; /-> ⊢ ↑↑(Perm.sign σ) * ↑↑(Perm.sign σ) = 1 -/ rcases Int.units_eq_one_or (Perm.sign σ) with h | h <;> simp [h]
lemma sns (σ : Perm (Fin (n+1))) {i j} (h : i ≠ j) : sn (σ * swap i j) = -sn σ := by simp [sn, h]
lemma SGm {σ} : σ ∈ SG sp ↔ ∀ k, sp (σ k) = sp k := by simp [SG]
lemma SGs {σ} (h : σ ∈ SG sp) (i j) : σ * swap i j ∈ SG sp ↔ sp i = sp j := by
  rw [SGm] at *; simp only [Perm.mul_apply, h]
  --> h : ∀ (k : Fin (n + 1)), sp (σ k) = sp k
  --> ⊢ (∀ (k : Fin (n + 1)), sp ((swap i j) k) = sp k) ↔ sp i = sp j
  exact ⟨fun k => by simpa using k j, fun e k => by rw [Equiv.swap_apply_def]; /-> e : sp i = sp j;  k : Fin (n + 1)  ⊢ sp (if k = i then j else if k = j then i else k) = sp k -/ grind⟩
lemma pm2 (σ τ : Perm (Fin (n+1))) (i j) (h : ∀ k, k ≠ i → k ≠ j → σ k = τ k) : τ = σ ∨ τ = σ * swap i j := …  -- left out, as it's proved elsewhere
def Sl (f : Fin (n+1) → Space → ℝ) (x : Cf (n+1)) := ∑ σ ∈ SG sp, sn σ * PP (fun k => f (σ k)) x
variable {f : Fin (n+1) → Space → ℝ} (N : ∀ a, Nice ee (f a)) (O : ∀ a b, sp a = sp b → ip (f a) (f b) = if a = b then 1 else 0)
lemma Sla {i j} (h : i ≠ j) (e : sp i = sp j) (x) : Sl sp f (x ∘ swap i j) = -Sl sp f x := by
  rw [Sl, Sl, ← sum_neg_distrib]
  --> ⊢ ∑ σ ∈ SG sp, sn σ * PP (fun k => f (σ k)) (x ∘ ⇑(swap i j)) = ∑ x_1 ∈ SG sp, -(sn x_1 * PP (fun k => f (x_1 k)) x)
  refine sum_nbij' (· * swap i j) (· * swap i j) (fun σ m => (SGs sp m i j).2 e) (fun σ m => (SGs sp m i j).2 e) (by simp) (by simp) fun σ _ => ?_
  --> σ : Perm (Fin (n + 1));  x✝ : σ ∈ SG sp
  --> ⊢ sn σ * PP (fun k => f (σ k)) (x ∘ ⇑(swap i j)) = -(sn (σ * swap i j) * PP (fun k => f ((σ * swap i j) k)) x)
  rw [sns σ h, PP, ← Equiv.prod_comp (swap i j)]; /-> ⊢ sn σ * ∏ i_1, f (σ ((swap i j) i_1)) ((x ∘ ⇑(swap i j)) ((swap i j) i_1)) = -(-sn σ * …) -/ simp [PP]
include N
lemma Sln (i) : Nice (ei i) (Sl sp f) := Nice.sum _ _ fun σ _ => PPn (fun _ => N _) i
include O
lemma Slo {σ τ} (a : σ ∈ SG sp) (b : τ ∈ SG sp) (k) : HI (fun y => f (σ k) y * f (τ k) y) (if σ k = τ k then 1 else 0) :=
  O _ _ (((SGm sp).1 a k).trans ((SGm sp).1 b k).symm) ▸ (N _).l.hi (N _).l
lemma Sl1 (i) (w : Space → ℝ) (A : Fin (n+1) → Space → ℝ) {m : Fin (n+1) → Fin (n+1) → ℝ} (h : ∀ a b, HI (fun y => A a y * A b y * w y) (m a b)) :
    HI (fun x : Cf (n+1) => w (x i) * (∑ σ ∈ SG sp, sn σ * (A (σ i) (x i) * ∏ j ∈ univ.erase i, f (σ j) (x j)))^2) (∑ σ ∈ SG sp, m (σ i) (σ i)) := by
  refine (HI.sum (SG sp) fun σ a => HI.sum (SG sp) fun τ b => (hp1 i (h (σ i) (τ i)) (Slo sp N O a b)).mul (sn σ * sn τ)).to (fun x => ?_) (sum_congr rfl fun σ a => ?_)
  --> x : Cf (n + 1)
  --> ⊢ … = ∑ i_1 ∈ SG sp, ∑ i_2 ∈ SG sp, sn i_1 * sn i_2 * (A (i_1 i) (x i) * A (i_2 i) (x i) * w (x i) * ∏ j ∈ univ.erase i, f (i_1 j) (x j) * f (i_2 j) (x j))
  · rw [pow_two, sum_mul_sum]; simp only [mul_sum, prod_mul_distrib]; /-> ⊢ ∑ x_1 ∈ SG sp, ∑ i_1 ∈ SG sp, w (x i) * (sn x_1 * (A (x_1 i) (x i) * ∏ j ∈ univ.erase i, f (x_1 j) (x j)) * (sn i_1 * (A (i_1 i) (x i) * ∏ j ∈ univ.erase i, f (i_1 j) (x j)))) = ∑ x_1 ∈ SG sp, ∑ x_2 ∈ SG sp, sn x_1 * sn x_2 * (A (x_1 i) (x i) * A (x_2 i) (x i) * w (x i) * ((∏ x_3 ∈ univ.erase i, f (x_1 x_3) (x x_3)) * ∏ x_3 ∈ univ.erase i, f (x_2 x_3) (x x_3))) -/ exact sum_congr rfl fun _ _ => sum_congr rfl fun _ _ => by ring
  --> σ : Perm (Fin (n + 1));  a : σ ∈ SG sp
  --> ⊢ m (σ i) (σ i) = ∑ i_1 ∈ SG sp, sn σ * sn i_1 * (m (σ i) (i_1 i) * ∏ j ∈ univ.erase i, if σ j = i_1 j then 1 else 0)
  rw [sum_eq_single_of_mem σ a]; /-> ⊢ m (σ i) (σ i) = sn σ * sn σ * (m (σ i) (σ i) * ∏ j ∈ univ.erase i, if σ j = σ j then 1 else 0) -/ simp [sn2]
  --> ⊢ ∀ b ∈ SG sp, b ≠ σ → sn σ * sn b * (m (σ i) (b i) * ∏ j ∈ univ.erase i, if σ j = b j then 1 else 0) = 0
  intro τ _ e; rw [prod_boole, if_neg]; /-> τ : Perm (Fin (n + 1));  a✝ : τ ∈ SG sp;  e : τ ≠ σ  ⊢ sn σ * sn τ * (m (σ i) (τ i) * 0) = 0 -/ simp
  --> τ : Perm (Fin (n + 1));  a✝ : τ ∈ SG sp;  e : τ ≠ σ  ⊢ ¬∀ i_1 ∈ univ.erase i, σ i_1 = τ i_1
  intro k; /-> k : ∀ i_1 ∈ univ.erase i, σ i_1 = τ i_1  ⊢ False -/ simpa [e, ← Perm.one_def] using pm2 σ τ i i fun j a _ => k j (by simp [a])
lemma Sl2 {J : Fin (n+1) → Fin (n+1) → Space → ℝ} {M : Fin (n+1) → Fin (n+1) → Fin (n+1) → Fin (n+1) → ℝ} (hJ : ∀ a b y, ∫ x, f a x * f b x * (1/‖x-y‖) = J a b y) (hM : ∀ a b c d, HI (fun y => f c y * f d y * J a b y) (M a b c d)) (i j) :
    HI (fun x : Cf (n+1) => 1/‖x i-x j‖ * Sl sp f x^2) (∑ σ ∈ SG sp, (M (σ i) (σ i) (σ j) (σ j) - if sp (σ i) = sp (σ j) then M (σ i) (σ j) (σ j) (σ i) else 0)) := by
  by_cases h : j = i; /-> h : j = i -/ simp [h, HI]
  --> h : ¬j = i
  have K (σ τ) (a : σ ∈ SG sp) (b : τ ∈ SG sp) : HI (fun x : Cf (n+1) => PP (fun k => f (σ k)) x / ‖x i-x j‖ * PP (fun k => f (τ k)) x) (M (σ i) (τ i) (σ j) (τ j) * if ∀ k, k ≠ i → k ≠ j → σ k = τ k then 1 else 0) := by
    have s := PPn (fun k => N (σ k)) i
    --> s : Nice (ei i) (PP fun k => f (σ k))
    have c := s.s.continuous
    --> c : Continuous (PP fun k => f (σ k))
    obtain ⟨_, -, H⟩ := hardy s (fun x => x i-x j) (by fun_prop) fun x k t => by simp [ei, h]; /-> x : Cf (n + 1);  k : Fin 3;  t : ℝ  ⊢ x i + t • ee k - x j = x i - x j + t • ee k -/ abel
    --> w✝ : ℝ;  H : HI (fun x => PP (fun k => f (σ k)) x ^ 2 / ‖x i - x j‖ ^ 2) w✝
    simp only [← div_pow] at H
    --> H : HI (fun x => (PP (fun k => f (σ k)) x / ‖x i - x j‖) ^ 2) w✝
    have I := (L2.of (by fun_prop) H.1).hi (PPn (fun k => N (τ k)) i).l
    --> I : HI (fun x => PP (fun k => f (σ k)) x / ‖x i - x j‖ * PP (fun k => f (τ k)) x) (ip (fun x => PP (fun k => f (σ k)) x / ‖x i - x j‖) (PP fun k => f (τ k)))
    refine I.to (fun _ => rfl) ?_
    --> ⊢ … = ip (fun x => PP (fun k => f (σ k)) x / ‖x i - x j‖) (PP fun k => f (τ k))
    obtain ⟨j, rfl⟩ := Fin.exists_succAbove_eq h
    --> j : Fin n;  h : ¬i.succAbove j = i
    --> H : HI (fun x => (PP (fun k => f (σ k)) x / ‖x i - x (i.succAbove j)‖) ^ 2) w✝
    --> I : HI (fun x => PP (fun k => f (σ k)) x / ‖x i - x (i.succAbove j)‖ * PP (fun k => f (τ k)) x) (ip (fun x => PP (fun k => f (σ k)) x / ‖x i - x (i.succAbove j)‖) (PP fun k => f (τ k)))
    --> ⊢ (M (σ i) (τ i) (σ (i.succAbove j)) (τ (i.succAbove j)) * if ∀ (k : Fin (n + 1)), k ≠ i → k ≠ i.succAbove j → σ k = τ k then 1 else 0) = ip (fun x => PP (fun k => f (σ k)) x / ‖x i - x (i.succAbove j)‖) (PP fun k => f (τ k))
    rw [← (I.sl i).2]
    --> ⊢ … = ∫ (x : Cf n), (fun z => ∫ (y : Space), PP (fun k => f (σ k)) (ins i z y) / ‖ins i z y i - ins i z y (i.succAbove j)‖ * PP (fun k => f (τ k)) (ins i z y)) x
    refine ((hp1 j (hM (σ i) (τ i) (σ (i.succAbove j)) (τ (i.succAbove j))) fun k => Slo sp N O a b (i.succAbove k)).to (fun z => ?_) ?_).2.symm
    --> z : Cf n
    --> ⊢ … = f (σ (i.succAbove j)) (z j) * f (τ (i.succAbove j)) (z j) * J (σ i) (τ i) (z j) * ∏ j ∈ univ.erase j, f (σ (i.succAbove j)) (z j) * f (τ (i.succAbove j)) (z j)
    · rw [← hJ, ← integral_const_mul, ← integral_mul_const]; congr 1; ext y
      --> y : Space  ⊢ … = … * (f (σ i) y * f (τ i) y * (1 / ‖y - z j‖)) * …
      simp only [PP, Fin.prod_univ_succAbove _ i, ins1, ins2, pe j, prod_mul_distrib]; /-> ⊢ f (σ i) y * (f (σ (i.succAbove j)) (z j) * ∏ k ∈ univ.erase j, f (σ (i.succAbove k)) (z k)) / ‖y - z j‖ * (f (τ i) y * (f (τ (i.succAbove j)) (z j) * ∏ k ∈ univ.erase j, f (τ (i.succAbove k)) (z k))) = … * ((∏ k ∈ univ.erase j, f (σ (i.succAbove k)) (z k)) * ∏ k ∈ univ.erase j, f (τ (i.succAbove k)) (z k)) -/ ring
    --> ⊢ … = M (σ i) (τ i) (σ (i.succAbove j)) (τ (i.succAbove j)) * ∏ j ∈ univ.erase j, if σ (i.succAbove j) = τ (i.succAbove j) then 1 else 0
    · rw [prod_boole]; congr 1; congr 1; apply propext
      --> ⊢ (∀ (k : Fin (n + 1)), …) ↔ ∀ i_1 ∈ univ.erase j, σ (i.succAbove i_1) = τ (i.succAbove i_1)
      rw [Fin.forall_iff_succAbove i]; /-> ⊢ ((i ≠ i → i ≠ i.succAbove j → σ i = τ i) ∧ ∀ (i_1 : Fin n), i.succAbove i_1 ≠ i → i.succAbove i_1 ≠ i.succAbove j → …) ↔ ∀ i_1 ∈ univ.erase j, σ (i.succAbove i_1) = τ (i.succAbove i_1) -/ simp
  refine (HI.sum (SG sp) fun σ a => HI.sum (SG sp) fun τ b => (K σ τ a b).mul (sn σ * sn τ)).to (fun x => ?_) (sum_congr rfl fun σ a => ?_)
  --> x : Cf (n + 1)
  --> ⊢ 1 / ‖x i - x j‖ * Sl sp f x ^ 2 = ∑ i_1 ∈ SG sp, ∑ i_2 ∈ SG sp, sn i_1 * sn i_2 * (PP (fun k => f (i_1 k)) x / ‖x i - x j‖ * PP (fun k => f (i_2 k)) x)
  · rw [Sl, pow_two, sum_mul_sum]; simp only [mul_sum]; /-> ⊢ ∑ x_1 ∈ SG sp, ∑ i_1 ∈ SG sp, 1 / ‖x i - x j‖ * (sn x_1 * PP (fun k => f (x_1 k)) x * (sn i_1 * PP (fun k => f (i_1 k)) x)) = … -/ exact sum_congr rfl fun _ _ => sum_congr rfl fun _ _ => by ring
  --> σ : Perm (Fin (n + 1));  a : σ ∈ SG sp
  --> ⊢ … = ∑ i_1 ∈ SG sp, sn σ * sn i_1 * (M (σ i) (i_1 i) (σ j) (i_1 j) * if ∀ (k : Fin (n + 1)), k ≠ i → k ≠ j → σ k = i_1 k then 1 else 0)
  have d : σ * swap i j ≠ σ := by simp [Ne.symm h]
  trans ∑ τ ∈ SG sp, ((if τ = σ then M (σ i) (σ i) (σ j) (σ j) else 0) - if τ = σ * swap i j then M (σ i) (σ j) (σ j) (σ i) else 0)
  --> ⊢ … = ∑ τ ∈ SG sp, ((if τ = σ then M (σ i) (σ i) (σ j) (σ j) else 0) - if τ = σ * swap i j then M (σ i) (σ j) (σ j) (σ i) else 0)
  · simp [a, SGs sp a, (SGm sp).1 a]
  --> ⊢ ∑ τ ∈ SG sp, ((if τ = σ then M (σ i) (σ i) (σ j) (σ j) else 0) - if τ = σ * swap i j then M (σ i) (σ j) (σ j) (σ i) else 0) = …
  refine sum_congr rfl fun τ _ => ?_
  --> τ : Perm (Fin (n + 1));  x✝ : τ ∈ SG sp
  --> ⊢ … = sn σ * sn τ * (M (σ i) (τ i) (σ j) (τ j) * if ∀ (k : Fin (n + 1)), k ≠ i → k ≠ j → σ k = τ k then 1 else 0)
  by_cases p : τ = σ
  --> p : τ = σ
  · rw [p, if_neg d.symm]; /-> ⊢ (if σ = σ then M (σ i) (σ i) (σ j) (σ j) else 0) - 0 = sn σ * sn σ * (M (σ i) (σ i) (σ j) (σ j) * if ∀ (k : Fin (n + 1)), k ≠ i → k ≠ j → σ k = σ k then 1 else 0) -/ simp [sn2]
  --> p : ¬τ = σ
  by_cases q : τ = σ * swap i j
  --> q : τ = σ * swap i j
  · rw [if_neg p, if_pos q, q, if_pos fun k a b => by simp [Equiv.swap_apply_of_ne_of_ne a b], sns σ (Ne.symm h)]; /-> ⊢ 0 - M (σ i) (σ j) (σ j) (σ i) = sn σ * -sn σ * (M (σ i) ((σ * swap i j) i) (σ j) ((σ * swap i j) j) * 1) -/ simp [sn2]
  --> q : ¬τ = σ * swap i j
  rw [if_neg p, if_neg q, if_neg fun k => (pm2 σ τ i j k).elim p q]; /-> ⊢ 0 - 0 = sn σ * sn τ * (M (σ i) (τ i) (σ j) (τ j) * 0) -/ simp
lemma slater {J : Fin (n+1) → Fin (n+1) → Space → ℝ} {M : Fin (n+1) → Fin (n+1) → Fin (n+1) → Fin (n+1) → ℝ} (hJ : ∀ a b y, HI (fun x => f a x * f b x * (1/‖x-y‖)) (J a b y)) (hM : ∀ a b c d, HI (fun y => f c y * f d y * J a b y) (M a b c d)) :
    ∃ (u : Cf (n+1) → ℝ) (c : ℝ), 0 < c ∧ (∀ i, Nice (ei i) u) ∧ (∀ i j, i ≠ j → sp i = sp j → ∀ x, u (x ∘ swap i j) = -u x) ∧ HI (fun x => u x^2) c ∧
    HI (fun x => ∑ i, ∑ k, D u (ei i k) x^2) (c * ∑ a, Kn ee (f a) (f a)) ∧ (∀ R, HI (fun x => ∑ i, 1/‖x i-R‖ * u x^2) (c * ∑ a, J a a R)) ∧
    HI (fun x => ∑ i, ∑ j, 1/‖x i-x j‖ * u x^2) (c * ∑ a, ∑ b, (M a a b b - if sp a = sp b then M a b b a else 0)) := by
  have S (g : Fin (n+1) → ℝ) : (SG sp).card * ∑ a, g a = ∑ i, ∑ σ ∈ SG sp, g (σ i) := by rw [sum_comm]; /-> ⊢ ↑(#(SG sp)) * ∑ a, g a = ∑ y ∈ SG sp, ∑ x, g (y x) -/ simp [Equiv.sum_comp]
  refine ⟨Sl sp f, (SG sp).card, Nat.cast_pos.2 (card_pos.2 ⟨1, by simp [SG]⟩), Sln sp N, fun i j => Sla sp, ?_, ?_, fun R => ?_, ?_⟩
  --> ⊢ HI (fun x => Sl sp f x ^ 2) ↑(#(SG sp))
  · exact (Sl1 sp N O 0 (fun _ => 1) f fun a b => ((N a).l.hi (N b).l).to (by simp) rfl).to (fun x => by simp only [Sl, PP, pe (0 : Fin (n+1)), one_mul]) (by simp [O])
  --> ⊢ HI (fun x => ∑ i, ∑ k, D (Sl sp f) (ei i k) x ^ 2) (↑(#(SG sp)) * ∑ a, Kn ee (f a) (f a))
  · rw [S]; refine HI.sum _ fun i _ => ?_; simp only [Kn]; rw [sum_comm]
    --> i : Fin (n + 1);  x✝ : i ∈ univ
    --> ⊢ HI (fun x => ∑ k, D (Sl sp f) (ei i k) x ^ 2) (∑ y, ∑ x ∈ SG sp, ip (D (f (x i)) (ee y)) (D (f (x i)) (ee y)))
    refine HI.sum _ fun k _ => (Sl1 sp N O i (fun _ => 1) (fun a => D (f a) (ee k)) fun a b => (((N a).d k).hi ((N b).d k)).to (by simp) rfl).to (fun x => ?_) rfl
    --> k : Fin 3;  x✝ : k ∈ univ;  x : Cf (n + 1)
    --> ⊢ D (Sl sp f) (ei i k) x ^ 2 = 1 * (∑ σ ∈ SG sp, sn σ * (D (f (σ i)) (ee k) (x i) * ∏ j ∈ univ.erase i, f (σ j) (x j))) ^ 2
    unfold Sl; rw [Dsum _ _ fun σ _ => PPs fun _ => N _]; /-> ⊢ (fun x => ∑ i_1 ∈ SG sp, sn i_1 * D (PP fun x => f (i_1 x)) (ei i k) x) x ^ 2 = … -/ simp only [fun σ : Perm _ => PPd fun k => N (σ k), one_mul]
  --> R : Space  ⊢ HI (fun x => ∑ i, 1 / ‖x i - R‖ * Sl sp f x ^ 2) (↑(#(SG sp)) * ∑ a, J a a R)
  · rw [S]; /-> ⊢ HI (fun x => ∑ i, 1 / ‖x i - R‖ * Sl sp f x ^ 2) (∑ i, ∑ σ ∈ SG sp, J (σ i) (σ i) R) -/ exact HI.sum _ fun i _ => (Sl1 sp N O i _ f (hJ · · R)).to (fun x => by simp only [Sl, PP, pe i]) rfl
  --> ⊢ HI (fun x => ∑ i, ∑ j, 1 / ‖x i - x j‖ * Sl sp f x ^ 2) (↑(#(SG sp)) * …)
  · rw [S]; refine HI.sum _ fun i _ => (HI.sum _ fun j _ => Sl2 sp N O (fun a b y => (hJ a b y).2) hM i j).to (fun _ => rfl) ?_
    --> i : Fin (n + 1);  x✝ : i ∈ univ
    --> ⊢ ∑ σ ∈ SG sp, ∑ b, (M (σ i) (σ i) b b - if sp (σ i) = sp b then M (σ i) b b (σ i) else 0) = ∑ i_1, ∑ σ ∈ SG sp, (M (σ i) (σ i) (σ i_1) (σ i_1) - if sp (σ i) = sp (σ i_1) then M (σ i) (σ i_1) (σ i_1) (σ i) else 0)
    rw [sum_comm (s := univ)]; /-> ⊢ … = ∑ y ∈ SG sp, ∑ x, (M (y i) (y i) (y x) (y x) - if sp (y i) = sp (y x) then M (y i) (y x) (y x) (y i) else 0) -/ exact sum_congr rfl fun σ _ => (Equiv.sum_comp σ _).symm
end
def gh (p : ℕ) := G (ha p) (pt (hP p))
def orb (i : ℕ) := lin nh (oc i) gh
def Bi (a b : ℕ) (f : ℕ → ℕ → ℝ) := ∑ p ∈ range nh, ∑ q ∈ range nh, oc a p * oc b q * f p q
lemma Bis (f) : ∑ a ∈ range 19, Bi a a f = ∑ p ∈ range nh, ∑ q ∈ range nh, Dn p q * f p q := by
  simp only [Bi, Dn, sum_mul, sum_comm (s := range 19)]
lemma hBi (a b) {w : Space → ℝ} {f : ℕ → ℕ → ℝ} (h : ∀ p < nh, ∀ q < nh, HI (fun x => gh p x * gh q x * w x) (f p q)) : HI (fun x => orb a x * orb b x * w x) (Bi a b f) :=
  (HI.rs fun p k => HI.rs fun q l => (h p k q l).mul _).to (fun x => by
    --> ⊢ orb a x * orb b x * w x = ∑ i ∈ range nh, ∑ i_1 ∈ range nh, oc a i * oc b i_1 * (gh i x * gh i_1 x * w x)
    simp only [orb, lin]; rw [sum_mul_sum]; simp only [sum_mul]; exact sc fun _ _ => sc fun _ _ => by ring) rfl
def Jo (a b : ℕ) (y : Space) := Bi a b fun p q => hS p q * Ph (hw p q) (‖y - pt (hm p q)‖^2)
def Er (p q r s : ℕ) := hS p q * (hS r s * phi (hw p q + hw r s) (‖pt (hm p q) - pt (hm r s)‖^2))
def M4 (a b c d : ℕ) := Bi a b fun p q => Bi c d (Er p q)
lemma dHe (p q) : ‖pt (hP p) - pt (hP q)‖^2 = dH p q := ptd _ _
lemma esum : ∑ a ∈ range 19, ∑ b ∈ range 19, (4 * M4 a a b b - 2 * M4 a b b a) = ∑ p ∈ range nh, ∑ r ∈ range (p+1), wt p r * ER p r := by
  have d (p q) : Dn p q = Dn q p := by simp only [Dn, mul_comm]
  have e1 (p q r s) : Er p q r s = Er r s p q := by rw [Er, Er, norm_sub_rev, add_comm]; /-> ⊢ hS p q * (hS r s * phi (hw r s + hw p q) (‖pt (hm r s) - pt (hm p q)‖ ^ 2)) = hS r s * (hS p q * phi (hw r s + hw p q) (‖pt (hm r s) - pt (hm p q)‖ ^ 2)) -/ ring
  have e2 (p q r s) : Er p q r s = Er q p r s := by
    have : hm p q = hm q p := by ext; /-> ⊢ hm p q x✝ = hm q p x✝ -/ simp only [hm, md, add_comm]
    simp only [Er, this, hw, hS, ← dHe, ov, red, add_comm (ha p), mul_comm (ha p), norm_sub_rev (pt (hP p))]
  have e3 (p q r s) : Er p q r s = Er p q s r := by rw [e1, e2, e1]
  let T (p q r s) := Er p q r s * (4*Dn p q*Dn r s - Dn p r*Dn q s - Dn p s*Dn q r)
  trans ∑ p ∈ range nh, ∑ q ∈ range nh, ∑ r ∈ range nh, ∑ s ∈ range nh, Er p q r s * (4*(Dn p q*Dn r s) - 2*(Dn p s*Dn q r))
  --> ⊢ … = ∑ p ∈ range nh, ∑ q ∈ range nh, ∑ r ∈ range nh, ∑ s ∈ range nh, Er p q r s * (4 * (Dn p q * Dn r s) - 2 * (Dn p s * Dn q r))
  · simp only [M4, Bi, Dn, sum_mul_sum]; simp only [mul_sum, ← sum_sub_distrib, sum_comm (s := range 19) (t := range nh)]
    iterate 6 refine sc fun _ _ => ?_
    --> x✝¹¹ : ℕ;  x✝¹⁰ : x✝¹¹ < nh;  x✝⁹ : ℕ;  x✝⁸ : x✝⁹ < nh;  x✝⁷ : ℕ;  x✝⁶ : x✝⁷ < nh;  x✝⁵ : ℕ
    --> x✝⁴ : x✝⁵ < nh;  x✝³ : ℕ;  x✝² : x✝³ < 19;  x✝¹ : ℕ;  x✝ : x✝¹ < 19
    --> ⊢ 4 * (oc x✝³ x✝¹¹ * oc x✝³ x✝⁹ * (oc x✝¹ x✝⁷ * oc x✝¹ x✝⁵ * Er x✝¹¹ x✝⁹ x✝⁷ x✝⁵)) - 2 * (oc x✝³ x✝¹¹ * oc x✝¹ x✝⁹ * (oc x✝¹ x✝⁷ * oc x✝³ x✝⁵ * Er x✝¹¹ x✝⁹ x✝⁷ x✝⁵)) = Er x✝¹¹ x✝⁹ x✝⁷ x✝⁵ * (4 * (oc x✝³ x✝¹¹ * oc x✝³ x✝⁹ * (oc x✝¹ x✝⁷ * oc x✝¹ x✝⁵)) - 2 * (oc x✝³ x✝¹¹ * oc x✝³ x✝⁵ * (oc x✝¹ x✝⁹ * oc x✝¹ x✝⁷)))
    ring
  --> ⊢ ∑ p ∈ range nh, ∑ q ∈ range nh, ∑ r ∈ range nh, ∑ s ∈ range nh, Er p q r s * (4 * (Dn p q * Dn r s) - 2 * (Dn p s * Dn q r)) = …
  trans ∑ p ∈ range nh, ∑ q ∈ range nh, ∑ r ∈ range nh, ∑ s ∈ range (r+1), wt r s * T p q r s
  --> ⊢ … = ∑ p ∈ range nh, ∑ q ∈ range nh, ∑ r ∈ range nh, ∑ s ∈ range (r + 1), wt r s * T p q r s
  · refine sc fun p _ => sc fun q _ => ?_
    --> p : ℕ;  x✝¹ : p < nh;  q : ℕ;  x✝ : q < nh
    --> ⊢ ∑ r ∈ range nh, ∑ s ∈ range nh, Er p q r s * (4 * (Dn p q * Dn r s) - 2 * (Dn p s * Dn q r)) = ∑ r ∈ range nh, ∑ s ∈ range (r + 1), wt r s * T p q r s
    rw [← tri _ _ fun r s => by simp only [T]; rw [e3, d r s]; /-> r s : ℕ  ⊢ Er p q s r * (4 * Dn p q * Dn s r - Dn p r * Dn q s - Dn p s * Dn q r) = Er p q s r * (4 * Dn p q * Dn s r - Dn p s * Dn q r - Dn p r * Dn q s) -/ ring]
    --> ⊢ … = ∑ i ∈ range nh, ∑ j ∈ range nh, T p q i j
    have : ∑ r ∈ range nh, ∑ s ∈ range nh, Er p q r s * (Dn p r*Dn q s) = ∑ r ∈ range nh, ∑ s ∈ range nh, Er p q r s * (Dn p s*Dn q r) := by
      rw [sum_comm]; /-> ⊢ ∑ y ∈ range nh, ∑ x ∈ range nh, Er p q x y * (Dn p x * Dn q y) = … -/ exact sc fun _ _ => sc fun _ _ => by rw [e3]
    simp only [T, two_mul, mul_sub, mul_add, sum_sub_distrib, sum_add_distrib, mul_assoc, this]; ring
  --> ⊢ ∑ p ∈ range nh, ∑ q ∈ range nh, ∑ r ∈ range nh, ∑ s ∈ range (r + 1), wt r s * T p q r s = …
  rw [tri]; swap; /-> ⊢ ∀ (i j : ℕ), ∑ r ∈ range nh, ∑ s ∈ range (r + 1), wt r s * T i j r s = ∑ r ∈ range nh, ∑ s ∈ range (r + 1), wt r s * T j i r s -/ exact fun p q => sc fun r _ => sc fun s _ => by simp only [T]; rw [e2, d p q]; /-> p q r : ℕ;  x✝¹ : r < nh;  s : ℕ;  x✝ : s < r + 1  ⊢ wt r s * (Er q p r s * (4 * Dn q p * Dn r s - Dn p r * Dn q s - Dn p s * Dn q r)) = wt r s * (Er q p r s * (4 * Dn q p * Dn r s - Dn q r * Dn p s - Dn q s * Dn p r)) -/ ring
  --> ⊢ ∑ i ∈ range nh, ∑ j ∈ range (i + 1), wt i j * ∑ r ∈ range nh, ∑ s ∈ range (r + 1), wt r s * T i j r s = …
  trans ∑ p ∈ range nh, ∑ r ∈ range nh, ∑ q ∈ range (p+1), ∑ s ∈ range (r+1), wt p q * (wt r s * T p q r s)
  --> ⊢ … = ∑ p ∈ range nh, ∑ r ∈ range nh, ∑ q ∈ range (p + 1), ∑ s ∈ range (r + 1), wt p q * (wt r s * T p q r s)
  · simp only [mul_sum]; /-> ⊢ ∑ x ∈ range nh, ∑ x_1 ∈ range (x + 1), ∑ x_2 ∈ range nh, ∑ i ∈ range (x_2 + 1), wt x x_1 * (wt x_2 i * T x x_1 x_2 i) = … -/ exact sc fun _ _ => sum_comm
  --> ⊢ ∑ p ∈ range nh, ∑ r ∈ range nh, ∑ q ∈ range (p + 1), ∑ s ∈ range (r + 1), wt p q * (wt r s * T p q r s) = …
  rw [tri]
  --> ⊢ ∑ i ∈ range nh, ∑ j ∈ range (i + 1), wt i j * ∑ q ∈ range (i + 1), ∑ s ∈ range (j + 1), wt i q * (wt j s * T i q j s) = …
  · refine sc fun p _ => sc fun r h => ?_; rw [ER, if_pos h]; congr 1; refine sc fun q _ => ?_
    --> p : ℕ;  x✝¹ : p < nh;  r : ℕ;  h : r < p + 1;  q : ℕ;  x✝ : q < p + 1
    --> ⊢ ∑ s ∈ range (r + 1), wt p q * (wt r s * T p q r s) = hW p q * ∑ s ∈ range (r + 1), hW r s * phi (hw p q + hw r s) (∑ d ∈ range 3, (hm p q d - hm r s d) ^ 2) * (4 * Dn p q * Dn r s - Dn p r * Dn q s - Dn p s * Dn q r)
    rw [mul_sum]; refine sc fun s _ => ?_; simp only [T, Er, ptd, hW]; /-> s : ℕ;  x✝ : s < r + 1  ⊢ wt p q * (wt r s * (hS p q * (hS r s * …) * …)) = wt p q * hS p q * (wt r s * hS r s * phi (hw p q + hw r s) (∑ d ∈ range 3, (hm p q d - hm r s d) ^ 2) * (4 * Dn p q * Dn r s - Dn p r * Dn q s - Dn p s * Dn q r)) -/ ring
  --> ⊢ ∀ (i j : ℕ), ∑ q ∈ range (i + 1), ∑ s ∈ range (j + 1), wt i q * (wt j s * T i q j s) = ∑ q ∈ range (j + 1), ∑ s ∈ range (i + 1), wt j q * (wt i s * T j q i s)
  intro p r; rw [sum_comm]; refine sc fun s _ => sc fun q _ => ?_
  --> p r s : ℕ;  x✝¹ : s < r + 1;  q : ℕ;  x✝ : q < p + 1
  --> ⊢ wt p q * (wt r s * T p q r s) = wt r s * (wt p q * T r s p q)
  simp only [T]; rw [e1, d r p, d s q, d r q, d s p]; /-> ⊢ wt p q * (wt r s * (Er r s p q * (4 * Dn p q * Dn r s - Dn p r * Dn q s - Dn p s * Dn q r))) = wt r s * (wt p q * (Er r s p q * (4 * Dn r s * Dn p q - Dn p r * Dn q s - Dn q r * Dn p s))) -/ ring
section
variable (F : Facts)
include F
lemma laph (p) (h : p < nh) : Lap (gh p) (LG (ha p) (pt (hP p))) := lapG (F.2.2.2.2.2.2.2.2.2.2.2.2.2.2.2.2.2.2.2.2.1.1 p h) _
lemma ha2 {p q} (h : p < nh) (k : q < nh) : 0 < ha p + ha q := add_pos (F.2.2.2.2.2.2.2.2.2.2.2.2.2.2.2.2.2.2.2.2.1.1 p h) (F.2.2.2.2.2.2.2.2.2.2.2.2.2.2.2.2.2.2.2.2.1.1 q k)
lemma hw0 {p q} (h : p < nh) (k : q < nh) : 0 < hw p q := one_div_pos.2 (ha2 F h k)
lemma hP2 {p q c} (h : p < nh) (k : q < nh) (z : 0 ≤ c) (R) : HI (fun x => gh p x * gh q x * Ph c (‖x-R‖^2)) (hS p q * Ph (hw p q + c) (‖R - pt (hm p q)‖^2)) := by
  rw [hS, ← dHe, norm_sub_rev R]; /-> ⊢ HI … (ov (ha p) (ha q) (‖pt (hP p) - pt (hP q)‖ ^ 2) * Ph (hw p q + c) (‖pt (hm p q) - R‖ ^ 2)) -/ exact hPP (ha2 F h k) z _ _ R
lemma hJo (a b y) : HI (fun x => orb a x * orb b x * (1/‖x-y‖)) (Jo a b y) := hBi a b fun p h q k => by
  --> ⊢ HI (fun x => gh p x * gh q x * (1 / ‖x - y‖)) (hS p q * Ph (hw p q) (‖y - pt (hm p q)‖ ^ 2))
  simpa only [Ph0, add_zero] using hP2 F h k le_rfl y
lemma hM4 (a b c d) : HI (fun y => orb c y * orb d y * Jo a b y) (M4 a b c d) := by
  refine HI.to (HI.rs fun p h => HI.rs fun q k => (hBi c d (w := fun y => hS p q * Ph (hw p q) (‖y - pt (hm p q)‖^2)) (f := Er p q) fun r l s m => ?_).mul (oc a p * oc b q)) (fun y => ?_) rfl
  --> p : ℕ;  h : p < nh;  q : ℕ;  k : q < nh;  r : ℕ;  l : r < nh;  s : ℕ;  m : s < nh
  --> ⊢ HI (fun x => gh r x * gh s x * (hS p q * Ph (hw p q) (‖x - pt (hm p q)‖ ^ 2))) (Er p q r s)
  · exact ((hP2 F l m (hw0 F h k).le (pt (hm p q))).mul (hS p q)).to (fun _ => by ring) (by rw [add_comm, Phe (add_pos (hw0 F h k) (hw0 F l m)), Er])
  --> y : Space
  --> ⊢ orb c y * orb d y * Jo a b y = ∑ i ∈ range nh, ∑ i_1 ∈ range nh, oc a i * oc b i_1 * (orb c y * orb d y * (hS i i_1 * Ph (hw i i_1) (‖y - pt (hm i i_1)‖ ^ 2)))
  · simp only [Jo, Bi, mul_sum]; /-> ⊢ ∑ x ∈ range nh, ∑ i ∈ range nh, orb c y * orb d y * (oc a x * oc b i * (hS x i * Ph (hw x i) (‖y - pt (hm x i)‖ ^ 2))) = … -/ exact sc fun _ _ => sc fun _ _ => by ring
lemma orth {i j} (a : i < 19) (b : j < 19) : ip (orb i) (orb j) = if i = j then 1 else 0 := by
  have g (p h) := (laph F p h).n.l
  --> g : ∀ p < nh, L2 (gh p)
  let c (i) := lin nh (hC i) gh
  have cl (i) : L2 (c i) := .lin g
  have cc (i j) : ip (c i) (c j) = mS i j := by
    rw [ipl g (cl j)]; refine sc fun p h => ?_; rw [ipr g (g p h)]; congr 1; refine sc fun q k => ?_
    --> p : ℕ;  h : p < nh;  q : ℕ;  k : q < nh  ⊢ hC j q * ip (gh p) (gh q) = hC j q * hS p q
    rw [hS, ← dHe]; /-> ⊢ hC j q * ip (gh p) (gh q) = hC j q * ov (ha p) (ha q) (‖pt (hP p) - pt (hP q)‖ ^ 2) -/ exact congrArg _ (hGG (ha2 F h k) _ _).2
  let u (i) := lin 19 (gs i) c
  have ul (i) : L2 (u i) := .lin fun i _ => cl i
  have cu (i j) : ip (c i) (u j) = ∑ b ∈ range 19, gs j b * mS i b := by rw [ipr (fun i _ => cl i) (cl i)]; /-> ⊢ ∑ i_1 ∈ range 19, gs j i_1 * ip (c i) (c i_1) = ∑ b ∈ range 19, gs j b * mS i b -/ simp only [cc]
  have ue (i j) : ip (u i) (u j) = ∑ a ∈ range 19, gs i a * ip (c a) (u j) := ipl (fun i _ => cl i) (ul j)
  have uu (j) : ip (u j) (u j) = gn j := by simp only [ue, cu, gn]
  have ge (i p) : gs i p = (if i = p then 1 else 0) - ∑ j ∈ range i, ip (c i) (u j) / gn j * gs j p := by
    rw [gs]; simp only [cu, gn]; push_cast; /-> ⊢ (if i = p then 1 else 0) - ∑ j ∈ range i, ((∑ b ∈ range 19, gs j b * mS i b) / ∑ a ∈ range 19, gs j a * ∑ b ∈ range 19, gs j b * mS a b) * gs j p = (if i = p then 1 else 0) - ∑ j ∈ range i, ((∑ b ∈ range 19, gs j b * mS i b) / ∑ a ∈ range 19, gs j a * ∑ b ∈ range 19, gs j b * mS a b) * gs j p -/ rfl
  have Z (i) : i < 19 → ∀ j < i, ip (u i) (u j) = 0 := by
    induction i using Nat.strong_induction_on with | _ i ih => ?_
    --> ih : ∀ m < i, m < 19 → ∀ j < m, ip (u m) (u j) = 0
    intro a j b
    --> b✝ : j✝ < 19;  a : i < 19;  b : j < i
    rw [ue]; simp only [ge i, sub_mul, sum_sub_distrib, sum_mul]
    --> ⊢ ∑ x ∈ range 19, (if i = x then 1 else 0) * ip (c x) (u j) - ∑ x ∈ range 19, ∑ i_1 ∈ range i, ip (c i) (u i_1) / gn i_1 * gs i_1 x * ip (c x) (u j) = 0
    rw [sum_comm]; simp only [mul_assoc, ← mul_sum, ← ue]
    --> ⊢ … - ∑ x ∈ range i, ip (c i) (u x) / gn x * ip (u x) (u j) = 0
    rw [sum_eq_single_of_mem j (mem_range.2 b), uu, div_mul_cancel₀ _ (F.2.2.2.2.2.2.2.2.2.2.2.2.2.2.2.2.2.2.2.2.1.2 j (by omega)).ne']; /-> ⊢ ∑ x ∈ range 19, (if i = x then 1 else 0) * ip (c x) (u j) - ip (c i) (u j) = 0 -/ simp [a]
    --> ⊢ ∀ b ∈ range i, b ≠ j → ip (c i) (u b) / gn b * ip (u b) (u j) = 0
    intro k h e; rw [mem_range] at h
    --> k : ℕ;  h : k < i;  e : k ≠ j  ⊢ ip (c i) (u k) / gn k * ip (u k) (u j) = 0
    rcases e.lt_or_gt with l | l
    --> l : k < j
    · rw [ipc (u k), ih j b (by omega) k l, mul_zero]
    --> l : j < k
    · rw [ih k h (by omega) j l, mul_zero]
  have o (i x) : orb i x = 1/√(gn i) * u i x := by
    simp only [u, c, linlin]; /-> ⊢ orb i x = 1 / √(gn i) * lin nh (fun p => ∑ j ∈ range 19, gs i j * hC j p) gh x -/ simp only [orb, lin, oc, mul_assoc, ← mul_sum]
  refine ((((ul i).hi (ul j)).mul (1/√(gn i) * (1/√(gn j)))).to (fun x => by rw [o, o]; ring) ?_).2
  --> ⊢ (if i = j then 1 else 0) = 1 / √(gn i) * (1 / √(gn j)) * ip (u i) (u j)
  rcases lt_trichotomy i j with l | rfl | l
  --> l : i < j
  · simp [l.ne, ipc (u i), Z j b i l]
  --> b : i < 19  ⊢ (if i = i then 1 else 0) = 1 / √(gn i) * (1 / √(gn i)) * ip (u i) (u i)
  · have := F.2.2.2.2.2.2.2.2.2.2.2.2.2.2.2.2.2.2.2.2.1.2 i a; rw [uu, if_pos rfl]; field_simp; /-> this : 0 < gn i  ⊢ √(gn i) ^ 2 = gn i -/ exact Real.sq_sqrt this.le
  --> l : j < i
  · simp [l.ne', Z i a j l]
lemma e1sum : ∑ a ∈ range 19, Kn ee (orb a) (orb a) - 2 * ∑ A ∈ range 8, Zn A * ∑ a ∈ range 19, Jo a a (RR A) = E1 := by
  have k (a) : Kn ee (orb a) (orb a) = Bi a a fun p q => hS p q * f1 (red (ha p) (ha q)) (dH p q) := by
    have L := Lap.lin (laph F) (oc a)
    --> L : Lap (lin nh (oc a) gh) (lin nh (oc a) fun i => LG (ha i) (pt (hP i)))
    rw [orb, L.e _ L.n, ipl (fun p h => (laph F p h).m) L.n.l]; refine sc fun p h => ?_
    --> p : ℕ;  h : p < nh
    --> ⊢ oc a p * ip (LG (ha p) (pt (hP p))) (lin nh (oc a) gh) = ∑ q ∈ range nh, oc a p * oc a q * (fun p q => …) p q
    rw [ipr (fun p h => (laph F p h).n.l) (laph F p h).m, mul_sum]; refine sc fun q k => ?_
    --> q : ℕ;  k : q < nh  ⊢ oc a p * (oc a q * ip (LG (ha p) (pt (hP p))) (gh q)) = …
    simp only [hS, ← dHe, mul_assoc]; congr 2; /-> ⊢ ip (LG (ha p) (pt (hP p))) (gh q) = ov (ha p) (ha q) (‖pt (hP p) - pt (hP q)‖ ^ 2) * f1 (red (ha p) (ha q)) (‖pt (hP p) - pt (hP q)‖ ^ 2) -/ exact (hLG (ha2 F h k) _ _).2
  simp only [k, Jo, Bis, E1, mul_sum, sum_comm (s := range 8), ← sum_sub_distrib]
  --> ⊢ ∑ x ∈ range nh, ∑ x_1 ∈ range nh, (Dn x x_1 * (hS x x_1 * f1 (red (ha x) (ha x_1)) (dH x x_1)) - ∑ i ∈ range 8, 2 * (Zn i * (Dn x x_1 * (hS x x_1 * Ph (hw x x_1) (‖RR i - pt (hm x x_1)‖ ^ 2))))) = ∑ x ∈ range nh, ∑ x_1 ∈ range nh, Dn x x_1 * hS x x_1 * (f1 (red (ha x) (ha x_1)) (dH x x_1) - ∑ i ∈ range 8, 2 * (Zn i * phi (hw x x_1) (∑ d ∈ range 3, (hm x x_1 d - Rn i d) ^ 2)))
  refine sc fun p h => sc fun q k => ?_
  --> p : ℕ;  h : p < nh;  q : ℕ;  k : q < nh
  --> ⊢ Dn p q * (hS p q * f1 (red (ha p) (ha q)) (dH p q)) - ∑ i ∈ range 8, 2 * (Zn i * (Dn p q * (hS p q * Ph (hw p q) (‖RR i - pt (hm p q)‖ ^ 2)))) = Dn p q * hS p q * (f1 (red (ha p) (ha q)) (dH p q) - ∑ i ∈ range 8, 2 * (Zn i * phi (hw p q) (∑ d ∈ range 3, (hm p q d - Rn i d) ^ 2)))
  simp only [mul_sub, mul_sum, Phe (hw0 F h k), norm_sub_rev (RR _)]; simp only [RR, ptd]
  --> ⊢ … - ∑ x ∈ range 8, 2 * (Zn x * (Dn p q * (hS p q * phi (hw p q) (∑ d ∈ range 3, (hm p q d - Rn x d) ^ 2)))) = Dn p q * hS p q * f1 (red (ha p) (ha q)) (dH p q) - ∑ i ∈ range 8, Dn p q * hS p q * (2 * …)
  congr 1; ring; /-> ⊢ ∑ x ∈ range 8, 2 * (Zn x * (Dn p q * (hS p q * phi (hw p q) (∑ d ∈ range 3, (hm p q d - Rn x d) ^ 2)))) = ∑ i ∈ range 8, Dn p q * hS p q * (2 * (Zn i * phi (hw p q) (∑ d ∈ range 3, (hm p q d - Rn i d) ^ 2))) -/ exact sc fun _ _ => by ring
end

end
section
lemma s38 (g : ℕ → ℕ → ℝ) : ∑ a : Fin 38, g (a/19 : ℕ) (a%19 : ℕ) = ∑ a ∈ range 19, (g 0 a + g 1 a) := by
  rw [← sum_range fun a => g (a/19) (a%19), sum_range_add _ 19 19, sum_add_distrib]
  --> ⊢ ∑ x ∈ range 19, g (x / 19) (x % 19) + ∑ x ∈ range 19, g ((19 + x) / 19) ((19 + x) % 19) = ∑ x ∈ range 19, g 0 x + ∑ x ∈ range 19, g 1 x
  congr 1
theorem main : Facts → Claim (-574.28) ∧ ¬Claim (-536.995) := by
  intro F
  --> F : Facts
  obtain ⟨u, c, p, n, P, N, T, V, W⟩ := slater (n := 37) (fun a => a.val/19) (f := fun a => orb (a.val%19)) (fun a => (Lap.lin (laph F) _).n)
    (fun a b e => (orth F (by omega) (by omega)).trans (if_congr (by omega) rfl rfl)) (fun a b => hJo F _ _) (fun a b c d => hM4 F _ _ _ _)
  --> u : Cf (37 + 1) → ℝ;  c : ℝ;  p : 0 < c;  n : ∀ (i : Fin (37 + 1)), Nice (ei i) u
  --> P : ∀ (i j : Fin (37 + 1)), i ≠ j → ↑i / 19 = ↑j / 19 → ∀ (x : Fin (37 + 1) → Space), u (x ∘ ⇑(Equiv.swap i j)) = -u x
  --> N : HI (fun x => u x ^ 2) c
  --> T : HI (fun x => ∑ i, ∑ k, D u (ei i k) x ^ 2) (c * ∑ a, Kn ee (orb (↑a % 19)) (orb (↑a % 19)))
  --> V : ∀ (R : Space), HI (fun x => ∑ i, 1 / ‖x i - R‖ * u x ^ 2) (c * ∑ a, Jo (↑a % 19) (↑a % 19) R)
  --> W : HI (fun x => ∑ i, ∑ j, 1 / ‖x i - x j‖ * u x ^ 2) (c * ∑ a, ∑ b, (M4 (↑a % 19) (↑a % 19) (↑b % 19) (↑b % 19) - if ↑a / 19 = ↑b / 19 then M4 (↑a % 19) (↑b % 19) (↑b % 19) (↑a % 19) else 0))
  have := upper F (E := EN + E1 + (∑ p ∈ range nh, ∑ r ∈ range (p+1), wt p r * ER p r)/2) n (fun i j a b => P i j a (by omega)) p N
    (((((T.add W).mul (1/2)).sub (HI.rs (n := 8) fun A _ => (V (RR A)).mul (Zn A))).add (N.mul EN)).to (fun x => ?_) ?_)
  --> this : Claim (-574.28) ∧ quantity ≤ EN + E1 + (∑ p ∈ range nh, ∑ r ∈ range (p + 1), wt p r * ER p r) / 2
  · exact ⟨this.1, fun h => absurd (le_trans h this.2) (not_le.2 F.2.2.2.2.2.2.2.2.2.2.2.2.2.2.2.2.2.2.2.2.2.1)⟩
  --> x : Cf (37 + 1)
  --> ⊢ kinetic Mo.mass u x + Mo.potential x * u x ^ 2 = 1 / 2 * (∑ i, ∑ k, D u (ei i k) x ^ 2 + ∑ i, ∑ j, 1 / ‖x i - x j‖ * u x ^ 2) - ∑ i ∈ range 8, Zn i * ∑ i_1, 1 / ‖x i_1 - RR i‖ * u x ^ 2 + EN * u x ^ 2
  · have k : kinetic Mo.mass u x = ∑ i, ∑ k, D u (ei i k) x^2/(2*1) := rfl
    rw [k, pote, sum_sub_distrib, sum_comm (t := range 8)]
    --> ⊢ ∑ i, ∑ k, D u (ei i k) x ^ 2 / (2 * 1) + (∑ x_1, ∑ j < x_1, 1 / ‖x x_1 - x j‖ - ∑ y ∈ range 8, ∑ x_1, Zn y / ‖x x_1 - RR y‖ + EN) * u x ^ 2 = …
    simp only [← sum_mul, ← sum_div, ← mul_assoc]
    --> ⊢ (∑ i, ∑ i_1, D u (ei i i_1) x ^ 2) / (2 * 1) + … = 1 / 2 * (∑ i, ∑ k, D u (ei i k) x ^ 2 + (∑ i, ∑ i_1, 1 / ‖x i - x i_1‖) * u x ^ 2) - (∑ i ∈ range 8, Zn i * ∑ i_1, 1 / ‖x i_1 - RR i‖) * u x ^ 2 + EN * u x ^ 2
    rw [pairs (fun i j => 1/‖x i-x j‖) fun _ _ => by rw [norm_sub_rev]]
    --> ⊢ … = 1 / 2 * (∑ i, ∑ k, D u (ei i k) x ^ 2 + (2 * ∑ i, ∑ j < i, 1 / ‖x i - x j‖ + ∑ i, 1 / ‖x i - x i‖) * u x ^ 2) - … + EN * u x ^ 2
    simp only [sub_self, norm_zero, div_zero, sum_const_zero, mul_sum _ _ (Zn _), mul_one_div]; /-> ⊢ … = 1 / 2 * (∑ i, ∑ k, D u (ei i k) x ^ 2 + (2 * ∑ i, ∑ j < i, 1 / ‖x i - x j‖ + 0) * u x ^ 2) - (∑ x_1 ∈ range 8, ∑ x_2, Zn x_1 / ‖x x_2 - RR x_1‖) * u x ^ 2 + EN * u x ^ 2 -/ ring
  --> ⊢ c * (EN + E1 + (∑ p ∈ range nh, ∑ r ∈ range (p + 1), wt p r * ER p r) / 2) = 1 / 2 * (c * ∑ a, Kn ee (orb (↑a % 19)) (orb (↑a % 19)) + c * ∑ a, ∑ b, (M4 (↑a % 19) (↑a % 19) (↑b % 19) (↑b % 19) - if ↑a / 19 = ↑b / 19 then M4 (↑a % 19) (↑b % 19) (↑b % 19) (↑a % 19) else 0)) - ∑ i ∈ range 8, Zn i * (c * ∑ a, Jo (↑a % 19) (↑a % 19) (RR i)) + EN * c
  · rw [← esum, ← e1sum F, s38 fun _ a => Kn ee (orb a) (orb a), s38 fun s a => ∑ b : Fin 38, (M4 a a (b.val%19) (b.val%19) - if s = b.val/19 then M4 a (b.val%19) (b.val%19) a else 0)]
    simp only [fun R => s38 fun _ a => Jo a a R, fun s a => s38 fun t b => M4 a a b b - if s = t then M4 a b b a else 0]
    simp only [if_true, zero_ne_one, one_ne_zero, if_false, sub_zero, sum_add_distrib, sum_sub_distrib, mul_left_comm (Zn _) c, ← mul_sum, mul_add]; ring

end
```
